# The shift of BeBH₂⁺ in a weak magnetic field: bounds proved in Lean

## Problem

I want rigorous lower and upper bounds on the change in the energy of the ion BeBH₂⁺ (SMILES [BeH][BH+]) when a magnetic field is switched on, in hartree. The field is uniform, along z, and of strength 0.017 in atomic units (one unit is 235,052 tesla). The change is the lowest energy with the field minus the lowest without it. In both, half of the spins point along z and half against it, so only the electrons' motion contributes. Otherwise the Hamiltonian is the nonrelativistic Coulomb one, with fixed point nuclei, and the energy includes their repulsion. The Lean file below gives their positions in bohr.

## Result

The exact value is between -4.8408203125 and 0.4250000001.

## The claim in Lean 4

```lean
import Mathlib

open MeasureTheory

abbrev Space := EuclideanSpace ℝ (Fin 3)

/-- `N` quantum particles: their masses, their potential energy, and a condition on their wave function. -/
structure Particles (N : ℕ) where
  mass : Fin N → ℝ
  potential : (Fin N → Space) → ℝ
  Allowed : ((Fin N → Space) → ℝ) → Prop

def Particles.IsState {N : ℕ} (S : Particles N) (ψ : (Fin N → Space) → ℝ) : Prop :=
  ContDiff ℝ (⊤ : ℕ∞) ψ ∧ HasCompactSupport ψ ∧ S.Allowed ψ ∧ ∫ x, ψ x ^ 2 = 1

noncomputable def kinetic {N : ℕ} (mass : Fin N → ℝ) (ψ : (Fin N → Space) → ℝ)
    (x : Fin N → Space) : ℝ :=
  ∑ i, ∑ k, fderiv ℝ ψ x (Pi.single i (EuclideanSpace.single k 1)) ^ 2 / (2 * mass i)

noncomputable def Particles.energy {N : ℕ} (S : Particles N) (ψ : (Fin N → Space) → ℝ) : ℝ :=
  ∫ x, (kinetic S.mass ψ x + S.potential x * ψ x ^ 2)

noncomputable def Particles.groundEnergy {N : ℕ} (S : Particles N) : ℝ :=
  sInf (S.energy '' {ψ | S.IsState ψ})

/-- The Pauli principle for electrons, of which the first `up` have spin up and the rest spin down. -/
def Pauli {N : ℕ} (up : ℕ) (ψ : (Fin N → Space) → ℝ) : Prop :=
  ∀ i j : Fin N, i ≠ j → (i.val < up ↔ j.val < up) → ∀ x, ψ (x ∘ Equiv.swap i j) = -ψ x

/-- The Coulomb energy of electrons at `x`, among nuclei given as (charge, position). -/
noncomputable def coulomb {N : ℕ} (nuclei : List (ℝ × Space)) (x : Fin N → Space) : ℝ :=
  ∑ i, ((∑ j ∈ Finset.Iio i, 1 / ‖x i - x j‖) - (nuclei.map fun n => n.1 / ‖x i - n.2‖).sum)

/-- The Coulomb repulsion of the nuclei, with each pair counted once. -/
noncomputable def nuclearRepulsion : List (ℝ × Space) → ℝ
  | [] => 0
  | n :: rest => (rest.map fun m => n.1 * m.1 / ‖n.2 - m.2‖).sum + nuclearRepulsion rest

/-- `N` electrons, `up` of them with spin up, among fixed nuclei. -/
noncomputable def molecule (N up : ℕ) (nuclei : List (ℝ × Space)) : Particles N where
  mass _ := 1
  potential x := coulomb nuclei x + nuclearRepulsion nuclei
  Allowed := Pauli up

/-- The same particles, with a further condition on their wave function. -/
def Particles.restrict {N : ℕ} (S : Particles N) (P : ((Fin N → Space) → ℝ) → Prop) : Particles N :=
  { S with Allowed := fun ψ => S.Allowed ψ ∧ P ψ }

/-- The same particles, with `V` added to their potential energy. -/
def Particles.perturb {N : ℕ} (S : Particles N) (V : (Fin N → Space) → ℝ) : Particles N :=
  { S with potential := fun x => S.potential x + V x }

/-- The energy levels, by the min-max principle. They are counted from 0, with multiplicity. -/
noncomputable def Particles.level {N : ℕ} (S : Particles N) (k : ℕ) : ℝ :=
  sInf {E | ∃ ψ : Fin (k + 1) → (Fin N → Space) → ℝ, ∀ c : Fin (k + 1) → ℝ, ∑ a, c a ^ 2 = 1 →
    S.IsState (∑ a, c a • ψ a) ∧ S.energy (∑ a, c a • ψ a) ≤ E}

noncomputable def mean {N : ℕ} (f ψ : (Fin N → Space) → ℝ) : ℝ :=
  ∫ x, f x * ψ x ^ 2

/-- The value of `A` in the ground state, or its least value if there are several: the lower limit of
`A ψ` as the energy of `ψ` tends to the lowest. -/
noncomputable def Particles.groundValue {N : ℕ} (S : Particles N) (A : ((Fin N → Space) → ℝ) → ℝ) : ℝ :=
  sSup {a | ∃ ε > 0, ∀ ψ, S.IsState ψ → S.energy ψ ≤ S.groundEnergy + ε → a ≤ A ψ}

/-- The lowest energy of particles of charge -1 in a magnetic field with vector potential `A`, without
their spins' energy. The wave function is complex. -/
noncomputable def Particles.magneticEnergy {N : ℕ} (S : Particles N) (A : Space → Space) : ℝ :=
  sInf {E | ∃ ψ : (Fin N → Space) → ℂ, ContDiff ℝ (⊤ : ℕ∞) ψ ∧ HasCompactSupport ψ ∧
    S.Allowed (fun x => (ψ x).re) ∧ S.Allowed (fun x => (ψ x).im) ∧ (∫ x, ‖ψ x‖ ^ 2) = 1 ∧
    E = ∫ x, ((∑ i, ∑ k, ‖fderiv ℝ ψ x (Pi.single i (EuclideanSpace.single k 1)) +
      Complex.I * (A (x i) k : ℝ) * ψ x‖ ^ 2 / (2 * S.mass i)) + S.potential x * ‖ψ x‖ ^ 2)}

/-- The lowest energy in a uniform field `B` along z, if `up` of the `N` electrons have spin along it. -/
noncomputable def energyInField (B : ℝ) (N up : ℕ) (nuclei : List (ℝ × Space)) : ℝ :=
  (molecule N up nuclei).magneticEnergy (fun r => !₂[-B * r 1 / 2, B * r 0 / 2, 0]) +
    B * ((up : ℝ) - (N : ℝ) / 2)

noncomputable def nuclei : List (ℝ × Space) :=
  [(4, !₂[-1.996, 0, 0]), (5, !₂[1.699, 0, 0]), (1, !₂[-4.46, 0, 0]),
   (1, !₂[3.947, 0, 0])]

noncomputable def quantity : ℝ :=
  energyInField 0.017 10 5 nuclei - (molecule 10 5 nuclei).groundEnergy

def Claim (bound : ℝ) : Prop :=
  bound ≤ quantity
```

No numerical facts are assumed, so `Facts` below is just `True`.

## Proof

Comments that start with `-->` or `/->` are Lean's own output: what is new in the first goal and its hypotheses before the next tactic, apart from very long entries. In them, … is a subterm that hasn't changed since that goal or hypothesis was last shown.

```lean
noncomputable section
open Finset Function ComplexConjugate
open Complex (I normSq)
abbrev J := Fin 10
def G : Subgroup (Equiv.Perm J) where
  carrier := {s | ∀ i, (s i).val<5 ↔ i.val<5}
  one_mem' := fun _ => Iff.rfl
  mul_mem' := fun a b i => (a _).trans (b i)
  inv_mem' := fun {s} a i => by simpa using (a (s⁻¹ i)).symm
@[irreducible] instance fG : Fintype G := Fintype.ofFinite _
lemma swG {i j : J} (h : i.val<5 ↔ j.val<5) : Equiv.swap i j ∈ G := by
  intro l; rw [Equiv.swap_apply_def]; /-> l : J  ⊢ ↑(if l = i then j else if l = j then i else l) < 5 ↔ ↑l < 5 -/ split_ifs <;> simp_all
def H (i : J) := MulAction.stabilizer G i
@[irreducible] instance fH (i) : Fintype (H i) := Fintype.ofFinite _
lemma cardG (i) : Fintype.card G ≤ 5 * Fintype.card (H i) := by
  rw [← Nat.card_eq_fintype_card, ← Nat.card_eq_fintype_card, ← (H i).index_mul_card]
  --> ⊢ (H i).index * Nat.card ↥(H i) ≤ 5 * Nat.card ↥(H i)
  apply Nat.mul_le_mul_right
  --> ⊢ (H i).index ≤ 5
  rw [H, MulAction.index_stabilizer]
  --> ⊢ (MulAction.orbit (↥G) i).ncard ≤ 5
  refine (Set.ncard_le_ncard (t := ↑(univ.filter fun j : J => (j.val<5 ↔ i.val<5))) ?_).trans ?_
  --> ⊢ MulAction.orbit (↥G) i ⊆ ↑{j | ↑j < 5 ↔ ↑i < 5}
  · rintro _ ⟨s,rfl⟩; /-> s : ↥G  ⊢ (fun m => m • i) s ∈ ↑{j | ↑j < 5 ↔ ↑i < 5} -/ exact mem_filter.2 ⟨mem_univ _,s.2 i⟩
  --> ⊢ (↑{j | ↑j < 5 ↔ ↑i < 5}).ncard ≤ 5
  · rw [Set.ncard_coe_finset]; revert i; /-> ⊢ ∀ (i : J), #{j | ↑j < 5 ↔ ↑i < 5} ≤ 5 -/ decide
def ns {A : Type} [Fintype A] (f : A → ℂ) : ℝ := ∑ a, ‖f a‖^2
lemma sqn (z : ℂ) : ‖z‖^2=z.re^2+z.im^2 := by rw [Complex.sq_norm, Complex.normSq_apply]; ring
lemma sqc (z : ℂ) : ‖z‖^2=(conj z*z).re := by rw [sqn]; simp [sq]
section
variable {A : Type} [Fintype A] [Nonempty A]
lemma ns0 (f : A → ℂ) : 0 ≤ ns f := by unfold ns; /-> ⊢ 0 ≤ ∑ a, ‖f a‖ ^ 2 -/ positivity
lemma reix (s : Equiv.Perm J) (f : (J → A) → ℝ) : ∑ a : J → A, f (a ∘ s) = ∑ a, f a :=
  (Equiv.arrowCongr s.symm (Equiv.refl A)).sum_comp f
lemma upd {R : Type} [CommRing R] (i : J) (f : (J → A) → R) :
    ∑ a, ∑ b, f (update a i b) = Fintype.card A * ∑ a, f a := by
  have h : Involutive (fun p : (J → A) × A => (update p.1 i p.2,p.1 i)) := by intro p; /-> p : (J → A) × A  ⊢ (fun p => (update p.1 i p.2, p.1 i)) ((fun p => (update p.1 i p.2, p.1 i)) p) = p -/ simp
  simpa [Fintype.sum_prod_type, mul_sum] using h.bijective.sum_comp (fun p => f p.1)
lemma swpos (i j : J) (f : A → ℂ) (R : (J → A) → ℂ) (h : ∀ a b, R (update a i b)=R a) :
    0 ≤ (∑ a : J → A, conj (f (a i)*R a)*(f (a j)*R (a ∘ Equiv.swap i j))).re := by
  by_cases e : i=j
  --> e : i = j
  · subst e; simp only [Equiv.swap_self, Equiv.coe_refl, comp_id, Complex.re_sum, ← sqc]; /-> ⊢ 0 ≤ ∑ x, ‖f (x i) * R x‖ ^ 2 -/ positivity
  --> e : ¬i = j
  let T := fun a : J → A => conj (f (a i)*R a)*(f (a j)*R (a ∘ Equiv.swap i j))
  have k (a b c) : T (update (update a j b) i c) = conj (conj (f b)*R (update a j b))*(conj (f c)*R (update a j c)) := by
    have : update (update a j b) i c ∘ Equiv.swap i j = update (update a j c) i b := by
      ext l; simp only [comp, update_apply, Equiv.swap_apply_def]; /-> l : J  ⊢ (if (if l = i then j else if l = j then i else l) = i then c else if (if l = i then j else if l = j then i else l) = j then b else a (if l = i then j else if l = j then i else l)) = if l = i then b else if l = j then c else a l -/ grind
    simp [T,this,h,Ne.symm e]; /-> ⊢ (starRingEnd ℂ) (f c) * (starRingEnd ℂ) (R (update a j b)) * (f b * R (update a j c)) = f b * (starRingEnd ℂ) (R (update a j b)) * … -/ ring
  have u := upd j (fun a => ∑ c, T (update a i c))
  --> u : ∑ a, ∑ b, ∑ c, T (update (update a j b) i c) = ↑(Fintype.card A) * ∑ a, ∑ c, T (update a i c)
  rw [upd i T] at u
  --> u : ∑ a, ∑ b, ∑ c, T (update (update a j b) i c) = ↑(Fintype.card A) * (↑(Fintype.card A) * ∑ a, T a)
  simp only [k, ← sum_mul_sum, ← map_sum] at u
  --> u : ∑ x, (starRingEnd ℂ) (∑ x_1, (starRingEnd ℂ) (f x_1) * R (update x j x_1)) * ∑ x_1, (starRingEnd ℂ) (f x_1) * R (update x j x_1) = …
  have p : 0 ≤ (Fintype.card A*(Fintype.card A*∑ a, T a) : ℂ).re := by
    rw [← u, Complex.re_sum]; simp only [← sqc]; /-> ⊢ 0 ≤ ∑ x, ‖∑ x_1, (starRingEnd ℂ) (f x_1) * R (update x j x_1)‖ ^ 2 -/ positivity
  simp only [Complex.mul_re, Complex.natCast_re, Complex.natCast_im, zero_mul, sub_zero] at p
  --> p : 0 ≤ ↑(Fintype.card A) * (↑(Fintype.card A) * (∑ a, T a).re)
  exact nonneg_of_mul_nonneg_right (nonneg_of_mul_nonneg_right p (by positivity)) (by positivity)
def sy (U : (J → A) → ℂ) (a : J → A) := ∑ s : G, U (a ∘ s.1)
lemma syi (U : (J → A) → ℂ) (s : G) (a : J → A) : sy U (a ∘ s.1)=sy U a :=
  Fintype.sum_equiv (Equiv.mulLeft s) _ _ fun _ => rfl
lemma syn (U : (J → A) → ℂ) : ns (sy U)=Fintype.card G*∑ s : G, (∑ a, conj (U a)*U (a ∘ s.1)).re := by
  have h (s : G) := reix s.1 (fun a => (conj (U a)*sy U a).re)
  --> h : ∀ (s : ↥G), ∑ a, ((starRingEnd ℂ) (U (a ∘ ⇑↑s)) * sy U (a ∘ ⇑↑s)).re = ∑ a, ((starRingEnd ℂ) (U a) * sy U a).re
  simp only [syi] at h
  --> h : ∀ (s : ↥G), ∑ x, ((starRingEnd ℂ) (U (x ∘ ⇑↑s)) * sy U x).re = ∑ a, ((starRingEnd ℂ) (U a) * sy U a).re
  trans ∑ s : G, ∑ a : J → A, (conj (U (a ∘ s.1))*sy U a).re
  --> ⊢ ns (sy U) = ∑ s, ∑ a, ((starRingEnd ℂ) (U (a ∘ ⇑↑s)) * sy U a).re
  · rw [sum_comm]; refine sum_congr rfl fun a _ => ?_
    --> a : J → A;  x✝ : a ∈ univ  ⊢ ‖sy U a‖ ^ 2 = ∑ x, ((starRingEnd ℂ) (U (a ∘ ⇑↑x)) * sy U a).re
    rw [sqc, ← Complex.re_sum, ← sum_mul, ← map_sum]; /-> ⊢ ((starRingEnd ℂ) (sy U a) * sy U a).re = ((starRingEnd ℂ) (∑ x, U (a ∘ ⇑↑x)) * sy U a).re -/ rfl
  --> ⊢ ∑ s, ∑ a, ((starRingEnd ℂ) (U (a ∘ ⇑↑s)) * sy U a).re = …
  · simp only [h, sum_const, card_univ, nsmul_eq_mul]
    --> ⊢ ↑(Fintype.card ↥G) * ∑ a, ((starRingEnd ℂ) (U a) * sy U a).re = …
    simp only [← Complex.re_sum]; rw [sum_comm]; /-> ⊢ ↑(Fintype.card ↥G) * (∑ i, (starRingEnd ℂ) (U i) * sy U i).re = ↑(Fintype.card ↥G) * (∑ y, ∑ x, (starRingEnd ℂ) (U y) * U (y ∘ ⇑↑x)).re -/ simp only [sy,mul_sum]
lemma syu (U : (J → A) → ℂ) : ns (sy U) ≤ Fintype.card G*(Fintype.card G*ns U) := by
  trans ∑ a : J → A, Fintype.card G*∑ s : G, ‖U (a ∘ s.1)‖^2
  --> ⊢ ns (sy U) ≤ ∑ a, ↑(Fintype.card ↥G) * ∑ s, ‖U (a ∘ ⇑↑s)‖ ^ 2
  · exact sum_le_sum fun a _ => (pow_le_pow_left₀ (norm_nonneg _) (norm_sum_le _ _) 2).trans sq_sum_le_card_mul_sum_sq
  --> ⊢ ∑ a, ↑(Fintype.card ↥G) * ∑ s, ‖U (a ∘ ⇑↑s)‖ ^ 2 ≤ ↑(Fintype.card ↥G) * (↑(Fintype.card ↥G) * ns U)
  · rw [← mul_sum,sum_comm]; /-> ⊢ ↑(Fintype.card ↥G) * ∑ y, ∑ x, ‖U (x ∘ ⇑↑y)‖ ^ 2 ≤ ↑(Fintype.card ↥G) * (↑(Fintype.card ↥G) * ns U) -/ simp [reix _ (fun a => ‖U a‖^2),ns]
lemma syl (i : J) (f : A → ℂ) (R : (J → A) → ℂ) (h : ∀ a b, R (update a i b)=R a)
    (k : ∀ (s : H i) (a : J → A), R (a ∘ s.1.1)=R a) :
    Fintype.card G*(Fintype.card (H i)*ns fun a => f (a i)*R a) ≤ ns (sy fun a => f (a i)*R a) := by
  rw [syn]; apply mul_le_mul_of_nonneg_left _ (Nat.cast_nonneg _)
  --> ⊢ … ≤ ∑ s, (∑ a, (starRingEnd ℂ) (f (a i) * R a) * (f ((a ∘ ⇑↑s) i) * R (a ∘ ⇑↑s))).re
  refine le_trans ?_ (sum_le_univ_sum_of_nonneg (s := (univ : Finset (H i)).map ⟨Subtype.val,Subtype.val_injective⟩) ?_)
  --> ⊢ … ≤ ∑ x ∈ map { toFun := Subtype.val, inj' := ⋯ } univ, (∑ a, (starRingEnd ℂ) (f (a i) * R a) * (f ((a ∘ ⇑↑x) i) * R (a ∘ ⇑↑x))).re
  · have e (s : H i) : s.1.1 i=i := s.2
    simp only [sum_map, Embedding.coeFn_mk, k, comp_apply, e, Complex.re_sum, ← sqc, ns, sum_const, card_univ,nsmul_eq_mul,le_refl]
  --> ⊢ ∀ (x : ↥G), 0 ≤ (∑ a, (starRingEnd ℂ) (f (a i) * R a) * (f ((a ∘ ⇑↑x) i) * R (a ∘ ⇑↑x))).re
  · intro s
    --> s : ↥G  ⊢ 0 ≤ (∑ a, (starRingEnd ℂ) (f (a i) * R a) * (f ((a ∘ ⇑↑s) i) * R (a ∘ ⇑↑s))).re
    have e (a : J → A) : R (a ∘ s.1)=R (a ∘ Equiv.swap i (s.1 i)) := by
      rw [← k ⟨⟨_,swG (s.2 i).symm⟩*s, Equiv.swap_apply_right i (s.1 i)⟩ (a ∘ Equiv.swap _ _)]
      --> ⊢ R (a ∘ ⇑↑s) = R ((a ∘ ⇑(Equiv.swap i (↑s i))) ∘ ⇑↑↑⟨⟨Equiv.swap i (↑s i), ⋯⟩ * s, ⋯⟩)
      congr 1; ext l; /-> l : J  ⊢ (a ∘ ⇑↑s) l = ((a ∘ ⇑(Equiv.swap i (↑s i))) ∘ ⇑↑↑⟨⟨Equiv.swap i (↑s i), ⋯⟩ * s, ⋯⟩) l -/ simp
    simp only [e]; /-> ⊢ 0 ≤ (∑ x, (starRingEnd ℂ) (f (x i) * R x) * (f ((x ∘ ⇑↑s) i) * R (x ∘ ⇑(Equiv.swap i (↑s i))))).re -/ exact swpos i _ f R h
def per (v : J → A → ℂ) := sy fun a => ∏ l, v l (a l)
def rep (v : J → A → ℂ) (i : J) (f : A → ℂ) := sy fun a => f (a i)*∏ l ∈ univ.erase i, v l (a l)
lemma repb (v : J → A → ℂ) (i e) (he : ns e ≤ ns (v i)) : ns (rep v i e) ≤ 5*ns (per v) := by
  let R := fun a : J → A => ∑ s : H i, ∏ l ∈ univ.erase i, v l (a (s.1.1 l))
  have fx (s : H i) : s.1.1 i=i := s.2
  have h (a b) : R (update a i b)=R a := by
    refine sum_congr rfl fun s _ => prod_congr rfl fun l hl => ?_
    --> s : ↥(H i);  x✝ : s ∈ univ;  l : J;  hl : l ∈ univ.erase i
    --> ⊢ v l (update a i b (↑↑s l)) = v l (a (↑↑s l))
    rw [update_of_ne]; /-> ⊢ ↑↑s l ≠ i -/ exact fun q => ne_of_mem_erase hl (s.1.1.injective (q.trans (fx s).symm))
  have l := syl i (v i) R h fun s a => Fintype.sum_equiv (Equiv.mulLeft s) _ _ fun _ => rfl
  --> l : ↑(Fintype.card ↥G) * (↑(Fintype.card ↥(H i)) * ns fun a => v i (a i) * R a) ≤ ns (sy fun a => v i (a i) * R a)
  have u := syu fun a => e (a i)*R a
  --> u : ns (sy fun a => e (a i) * R a) ≤ ↑(Fintype.card ↥G) * (↑(Fintype.card ↥G) * ns fun a => e (a i) * R a)
  have p (f : A → ℂ) (a) : sy (fun a => f (a i)*R a) a=Fintype.card (H i)*rep v i f a := by
    trans ∑ s : H i, rep v i f a
    --> ⊢ sy (fun a => f (a i) * R a) a = ∑ s, rep v i f a
    · simp only [sy,R,mul_sum,rep]; rw [sum_comm]
      --> ⊢ ∑ y, ∑ x, f ((a ∘ ⇑↑x) i) * ∏ l ∈ univ.erase i, v l ((a ∘ ⇑↑x) (↑↑y l)) = ∑ s, ∑ x, f ((a ∘ ⇑↑x) i) * ∏ l ∈ univ.erase i, v l ((a ∘ ⇑↑x) l)
      refine sum_congr rfl fun s _ => Fintype.sum_equiv (Equiv.mulRight s.1) _ _ fun t => ?_
      --> s : ↥(H i);  x✝ : s ∈ univ;  t : ↥G
      --> ⊢ f ((a ∘ ⇑↑t) i) * ∏ l ∈ univ.erase i, v l ((a ∘ ⇑↑t) (↑↑s l)) = f ((a ∘ ⇑↑((Equiv.mulRight ↑s) t)) i) * ∏ l ∈ univ.erase i, v l ((a ∘ ⇑↑((Equiv.mulRight ↑s) t)) l)
      simp [fx]
    --> ⊢ ∑ s, rep v i f a = ↑(Fintype.card ↥(H i)) * rep v i f a
    · simp
  have q (f : A → ℂ) : ns (sy fun a => f (a i)*R a)=(Fintype.card (H i):ℝ)^2*ns (rep v i f) := by
    simp [ns,p,mul_pow,mul_sum]
  have r (f : A → ℂ) : Fintype.card A*ns (fun a => f (a i)*R a)=ns f*ns R := by
    rw [ns,← upd i]; /-> ⊢ ∑ a, ∑ b, ‖f (update a i b i) * R (update a i b)‖ ^ 2 = ns f * ns R -/ simp [h,mul_pow,ns,← sum_mul,← mul_sum]
  have m : ns (fun a => e (a i)*R a) ≤ ns (fun a => v i (a i)*R a) := by
    apply le_of_mul_le_mul_left (a := (Fintype.card A:ℝ)) _ (by positivity)
    --> ⊢ (↑(Fintype.card A) * ns fun a => e (a i) * R a) ≤ ↑(Fintype.card A) * ns fun a => v i (a i) * R a
    rw [r,r]; /-> ⊢ ns e * ns R ≤ ns (v i) * ns R -/ exact mul_le_mul_of_nonneg_right he (ns0 _)
  have z : rep v i (v i)=per v := congrArg sy (funext fun a => mul_prod_erase univ (fun l => v l (a l)) (mem_univ i))
  rw [q] at l u; rw [z] at l
  --> l : … ≤ ↑(Fintype.card ↥(H i)) ^ 2 * ns (per v);  u : ↑(Fintype.card ↥(H i)) ^ 2 * ns (rep v i e) ≤ …
  have c : (Fintype.card G:ℝ) ≤ 5*Fintype.card (H i) := by exact_mod_cast cardG i
  have := mul_le_mul_of_nonneg_left (mul_le_mul c m (ns0 _) (by positivity)) (Nat.cast_nonneg (Fintype.card G))
  --> this : ↑(Fintype.card ↥G) * (↑(Fintype.card ↥G) * ns fun a => e (a i) * R a) ≤ ↑(Fintype.card ↥G) * (5 * ↑(Fintype.card ↥(H i)) * ns fun a => v i (a i) * R a)
  apply le_of_mul_le_mul_left (a := (Fintype.card (H i):ℝ)^2) _ (by positivity)
  --> ⊢ ↑(Fintype.card ↥(H i)) ^ 2 * ns (rep v i e) ≤ ↑(Fintype.card ↥(H i)) ^ 2 * (5 * ns (per v))
  linarith
lemma pers (v : J → A → ℂ) (s : G) : per (v ∘ s.1)=per v := by
  ext a; symm
  --> a : J → A  ⊢ per v a = per (v ∘ ⇑↑s) a
  refine Fintype.sum_equiv (Equiv.mulRight s) _ _ fun t => ?_
  --> t : ↥G
  --> ⊢ (fun a => ∏ l, v l (a l)) (a ∘ ⇑↑t) = (fun a => ∏ l, (v ∘ ⇑↑s) l (a l)) (a ∘ ⇑↑((Equiv.mulRight s) t))
  exact (Equiv.prod_comp s.1 (fun l => v l (a (t.1 l)))).symm
end
def ff (w : ℂ) (k : ℕ) : ℂ := w^k/(√(k.factorial:ℝ):ℝ)
def ee (w : ℂ) (k : ℕ) : ℂ := (k*w^(k-1)-conj w*w^k)/(√(k.factorial:ℝ):ℝ)
lemma fock (w : ℂ) (M : ℕ) (h : ‖w‖^2 ≤ M) : ns (fun k : Fin (M+1) => ee w k) ≤ ns (fun k : Fin (M+1) => ff w k) := by
  have e (m : ℕ) : ∑ k ∈ range (m+1), ‖ee w k‖^2 = ∑ k ∈ range (m+1), ‖ff w k‖^2+(‖w‖^2-m-1)*‖ff w m‖^2 := by
    induction m with
    --> ⊢ ∑ k ∈ range (0 + 1), ‖ee w k‖ ^ 2 = ∑ k ∈ range (0 + 1), ‖ff w k‖ ^ 2 + (‖w‖ ^ 2 - ↑0 - 1) * ‖ff w 0‖ ^ 2
    | zero => simp [ee,ff]
    | succ m ih =>
      --> ih : ∑ k ∈ range (m + 1), ‖ee w k‖ ^ 2 = ∑ k ∈ range (m + 1), ‖ff w k‖ ^ 2 + (‖w‖ ^ 2 - ↑m - 1) * ‖ff w m‖ ^ 2
      --> ⊢ ∑ k ∈ range (m + 1 + 1), ‖ee w k‖ ^ 2 = ∑ k ∈ range (m + 1 + 1), ‖ff w k‖ ^ 2 + (‖w‖ ^ 2 - ↑(m + 1) - 1) * ‖ff w (m + 1)‖ ^ 2
      rw [sum_range_succ,ih,sum_range_succ _ (m+1)]
      --> ⊢ ∑ k ∈ range (m + 1), ‖ff w k‖ ^ 2 + (‖w‖ ^ 2 - ↑m - 1) * ‖ff w m‖ ^ 2 + ‖ee w (m + 1)‖ ^ 2 = ∑ x ∈ range (m + 1), ‖ff w x‖ ^ 2 + ‖ff w (m + 1)‖ ^ 2 + …
      have : ee w (m+1)=(m+1-‖w‖^2:ℝ)*w^m/(√((m+1).factorial:ℝ):ℝ) := by
        unfold ee; push_cast; rw [← Complex.conj_mul']; /-> ⊢ ((↑m + 1) * w ^ m - (starRingEnd ℂ) w * w ^ (m + 1)) / ↑√↑(m + 1).factorial = (↑m + 1 - (starRingEnd ℂ) w * w) * w ^ m / ↑√↑(m + 1).factorial -/ ring
      simp only [this,ff,norm_div,norm_mul,norm_pow,div_pow,mul_pow,Complex.norm_real,Real.norm_eq_abs,sq_abs,Real.sq_sqrt (Nat.cast_nonneg _)]
      --> ⊢ ∑ x ∈ range (m + 1), (‖w‖ ^ x) ^ 2 / ↑x.factorial + (‖w‖ ^ 2 - ↑m - 1) * ((‖w‖ ^ m) ^ 2 / ↑m.factorial) + (↑m + 1 - ‖w‖ ^ 2) ^ 2 * (‖w‖ ^ m) ^ 2 / ↑(m + 1).factorial = ∑ x ∈ range (m + 1), (‖w‖ ^ x) ^ 2 / ↑x.factorial + (‖w‖ ^ (m + 1)) ^ 2 / ↑(m + 1).factorial + (‖w‖ ^ 2 - ↑(m + 1) - 1) * ((‖w‖ ^ (m + 1)) ^ 2 / ↑(m + 1).factorial)
      rw [Nat.factorial_succ]; push_cast; field_simp; /-> ⊢ ((∑ x ∈ range (m + 1), (‖w‖ ^ x) ^ 2 / ↑x.factorial) * ↑m.factorial + (‖w‖ ^ 2 - ↑m - 1) * (‖w‖ ^ m) ^ 2) * (↑m + 1) + (‖w‖ ^ m) ^ 2 * (↑m + 1 - ‖w‖ ^ 2) ^ 2 = (∑ x ∈ range (m + 1), (‖w‖ ^ x) ^ 2 / ↑x.factorial) * ↑m.factorial * (↑m + 1) + (‖w‖ ^ (m + 1)) ^ 2 + (‖w‖ ^ (m + 1)) ^ 2 * (‖w‖ ^ 2 - (↑m + 1) - 1) -/ ring
  have := e M
  --> this : ∑ k ∈ range (M + 1), ‖ee w k‖ ^ 2 = ∑ k ∈ range (M + 1), ‖ff w k‖ ^ 2 + (‖w‖ ^ 2 - ↑M - 1) * ‖ff w M‖ ^ 2
  simp only [sum_range] at this
  --> this : ∑ i, ‖ee w ↑i‖ ^ 2 = ∑ i, ‖ff w ↑i‖ ^ 2 + (‖w‖ ^ 2 - ↑M - 1) * ‖ff w M‖ ^ 2
  unfold ns; /-> ⊢ ∑ a, ‖(fun k => ee w ↑k) a‖ ^ 2 ≤ ∑ a, ‖(fun k => ff w ↑k) a‖ ^ 2 -/ nlinarith [sq_nonneg ‖ff w M‖]
abbrev X := J → Space
abbrev Sm {F : Type} [NormedAddCommGroup F] [NormedSpace ℝ F] (f : X → F) := ContDiff ℝ (⊤:ℕ∞) f
def vv (i : J) (k : Fin 3) : X := Pi.single i (EuclideanSpace.single k 1)
lemma ld {F : Type} [NormedAddCommGroup F] [NormedSpace ℝ F] {f : X → F} (h : Sm f) (x v : X) :
    HasDerivAt (fun t : ℝ => f (x+t•v)) (fderiv ℝ f x v) 0 :=
  (h.differentiable (by simp) x).hasFDerivAt.hasLineDerivAt v
def al (r : Space) : Fin 3 → ℝ := ![-r 1/2,r 0/2,0]
def D (b : ℝ) (f : X → ℂ) (x : X) (i : J) (k : Fin 3) := fderiv ℝ f x (vv i k)+I*(b*al (x i) k:ℝ)*f x
def ww (c : ℝ) (r : Space) : ℂ := c*((r 0:ℝ)-I*(r 1:ℝ))
def ka : Fin 3 → ℂ := ![1,-I,0]
def FF (c : ℝ) (M : ℕ) (a : J → Fin (M+1)) (x : X) := per (fun l (k : Fin (M+1)) => ff (ww c (x l)) k) a
@[fun_prop] lemma smr : ContDiff ℝ (⊤:ℕ∞) Complex.ofReal := Complex.ofRealCLM.contDiff
lemma Fsm (c M a) : Sm (FF c M a) := by
  unfold Sm FF per sy ff ww
  --> ⊢ ContDiff ℝ ↑⊤ fun x => ∑ s, (fun a => ∏ l, (fun l k => (↑c * (↑((x l).ofLp 0) - I * ↑((x l).ofLp 1))) ^ ↑k / ↑√↑(↑k).factorial) l (a l)) (a ∘ ⇑↑s)
  exact ContDiff.sum fun s _ => contDiff_prod fun l _ => by fun_prop
lemma Fd (c M x i k) : ∃ r : ℝ, ∀ a, D (2*c^2) (FF c M a) x i k =
    c*ka k*rep (fun l (k : Fin (M+1)) => ff (ww c (x l)) k) i (fun k => ee (ww c (x i)) k) a+r*FF c M a x := by
  refine ⟨c^2*![x i 0,x i 1,0] k,fun a => ?_⟩
  --> a : J → Fin (M + 1)
  --> ⊢ D (2 * c ^ 2) (FF c M a) x i k = … + ↑(c ^ 2 * ![(x i).ofLp 0, (x i).ofLp 1, 0] k) * FF c M a x
  have w (t : ℝ) : ww c ((x+t•vv i k) i)=ww c (x i)+t*(c*ka k) := by
    fin_cases k <;> simp [ww,vv,ka] <;> ring
  have e (t : ℝ) : FF c M a (x+t•vv i k)=∑ s : G, ff (ww c (x i)+t*(c*ka k)) (a (s.1 i))*∏ l ∈ univ.erase i, ff (ww c (x l)) (a (s.1 l)) := by
    refine sum_congr rfl fun s _ => ?_
    --> s : ↥G;  x✝ : s ∈ univ
    --> ⊢ (fun a => ∏ l, (fun l k_1 => ff (ww c ((x + t • vv i k) l)) ↑k_1) l (a l)) (a ∘ ⇑↑s) = …
    dsimp only [comp]; rw [← mul_prod_erase _ _ (mem_univ i),w]
    --> ⊢ … * ∏ x_1 ∈ univ.erase i, ff (ww c ((x + t • vv i k) x_1)) ↑(a (↑s x_1)) = ff (ww c (x i) + ↑t * (↑c * ka k)) ↑(a (↑s i)) * …
    refine congrArg _ (prod_congr rfl fun l hl => ?_)
    --> l : J;  hl : l ∈ univ.erase i
    --> ⊢ ff (ww c ((x + t • vv i k) l)) ↑(a (↑s l)) = ff (ww c (x l)) ↑(a (↑s l))
    simp [vv,ne_of_mem_erase hl]
  have d (w z : ℂ) (n) : HasDerivAt (fun t : ℝ => ff (w+t*z) n) (z*(ee w n+conj w*ff w n)) 0 := by
    refine (((((hasDerivAt_id (0:ℝ)).ofReal_comp.mul_const z).const_add w).fun_pow n).div_const _).congr_deriv ?_
    --> ⊢ ↑n * (w + ↑(id 0) * z) ^ (n - 1) * (↑1 * z) / ↑√↑n.factorial = z * (ee w n + (starRingEnd ℂ) w * ff w n)
    simp [ee,ff]; /-> ⊢ ↑n * w ^ (n - 1) * z / ↑√↑n.factorial = z * ((↑n * w ^ (n - 1) - (starRingEnd ℂ) w * w ^ n) / ↑√↑n.factorial + (starRingEnd ℂ) w * (w ^ n / ↑√↑n.factorial)) -/ ring
  have l := ld (Fsm c M a) x (vv i k)
  --> l : HasDerivAt (fun t => FF c M a (x + t • vv i k)) ((fderiv ℝ (FF c M a) x) (vv i k)) 0
  simp only [e] at l
  --> l : HasDerivAt (fun t => ∑ s, ff (ww c (x i) + ↑t * (↑c * ka k)) ↑(a (↑s i)) * ∏ l ∈ univ.erase i, ff (ww c (x l)) ↑(a (↑s l))) ((fderiv ℝ (FF c M a) x) (vv i k)) 0
  have e0 := e 0
  --> e0 : FF c M a (x + 0 • vv i k) = ∑ s, ff (ww c (x i) + ↑0 * (↑c * ka k)) ↑(a (↑s i)) * ∏ l ∈ univ.erase i, ff (ww c (x l)) ↑(a (↑s l))
  simp only [zero_smul,add_zero,Complex.ofReal_zero,zero_mul] at e0
  --> e0 : FF c M a x = ∑ x_1, ff (ww c (x i)) ↑(a (↑x_1 i)) * ∏ l ∈ univ.erase i, ff (ww c (x l)) ↑(a (↑x_1 l))
  rw [D,l.unique (HasDerivAt.fun_sum fun s _ => (d _ _ _).mul_const _),e0]
  --> ⊢ ∑ i_1, ↑c * ka k * (ee (ww c (x i)) ↑(a (↑i_1 i)) + (starRingEnd ℂ) (ww c (x i)) * ff (ww c (x i)) ↑(a (↑i_1 i))) * ∏ l ∈ univ.erase i, ff (ww c (x l)) ↑(a (↑i_1 l)) + I * ↑(2 * c ^ 2 * al (x i) k) * ∑ x_1, ff (ww c (x i)) ↑(a (↑x_1 i)) * ∏ l ∈ univ.erase i, ff (ww c (x l)) ↑(a (↑x_1 l)) = … + … * ∑ x_1, ff (ww c (x i)) ↑(a (↑x_1 i)) * ∏ l ∈ univ.erase i, ff (ww c (x l)) ↑(a (↑x_1 l))
  have z : ((c^2*![x i 0,x i 1,0] k:ℝ):ℂ)=c*ka k*conj (ww c (x i))+I*(2*c^2*al (x i) k:ℝ) := by
    fin_cases k <;> apply Complex.ext <;> simp [ka,ww,al,sq] <;> ring
  simp only [z,rep,sy,mul_sum,← sum_add_distrib,comp]
  exact sum_congr rfl fun s _ => by ring
lemma Dmul {u f : X → ℂ} (hu : Sm u) (hf : Sm f) (b h x i k) :
    D (b+h) (fun x => u x*f x) x i k=u x*D b f x i k+D h u x i k*f x := by
  unfold D
  --> ⊢ (fderiv ℝ (fun x => u x * f x) x) (vv i k) + I * ↑((b + h) * al (x i) k) * (fun x => u x * f x) x = u x * ((fderiv ℝ f x) (vv i k) + I * ↑(b * al (x i) k) * f x) + ((fderiv ℝ u x) (vv i k) + I * ↑(h * al (x i) k) * u x) * f x
  rw [(ld (hu.mul hf) x _).unique ((ld hu x _).mul (ld hf x _))]; simp; /-> ⊢ (fderiv ℝ u x) (vv i k) * f x + u x * (fderiv ℝ f x) (vv i k) + I * ((↑b + ↑h) * ↑(al (x i) k)) * (u x * f x) = u x * ((fderiv ℝ f x) (vv i k) + I * (↑b * ↑(al (x i) k)) * f x) + ((fderiv ℝ u x) (vv i k) + I * (↑h * ↑(al (x i) k)) * u x) * f x -/ ring
lemma Dre {f : X → ℝ} (h : Sm f) (x i k) : D 0 (fun x => f x) x i k=(fderiv ℝ f x (vv i k):ℝ) := by
  simpa [D,comp_def] using (ld (smr.comp h) x (vv i k)).unique (ld h x _).ofReal_comp
lemma smc {f : X → ℂ} (h : Sm f) : Sm fun x => conj (f x) := Complex.conjCLE.contDiff.comp h
lemma Dc {f : X → ℂ} (h : Sm f) (b x i k) : D (-b) (fun x => conj (f x)) x i k=conj (D b f x i k) := by
  unfold D; rw [(ld (smc h) x _).unique (ld h x _).star]; /-> ⊢ star ((fderiv ℝ f x) (vv i k)) + I * ↑(-b * al (x i) k) * (fun x => (starRingEnd ℂ) (f x)) x = (starRingEnd ℂ) ((fderiv ℝ f x) (vv i k) + I * ↑(b * al (x i) k) * f x) -/ simp
lemma proj {A : Type} [Fintype A] (u : A → X → ℂ) (s : ∀ a, Sm (u a)) (n : ∀ x, ∑ a, ‖u a x‖^2=1)
    (b x i k) (r : ℝ) : ∑ a, ‖D b (u a) x i k‖^2 ≤ ∑ a, ‖D b (u a) x i k-r*u a x‖^2 := by
  have d := HasDerivAt.fun_sum (u := univ) fun a _ => (ld (s a) x (vv i k)).norm_sq
  --> d : HasDerivAt (fun y => ∑ i_1, ‖u i_1 (x + y • vv i k)‖ ^ 2) (∑ i_1, 2 * inner ℝ (u i_1 (x + 0 • vv i k)) ((fderiv ℝ (u i_1) x) (vv i k))) 0
  simp only [n,zero_smul,add_zero] at d
  --> d : HasDerivAt (fun y => 1) (∑ x_1, 2 * inner ℝ (u x_1 x) ((fderiv ℝ (u x_1) x) (vv i k))) 0
  have e := congrArg (r*·) (d.unique (hasDerivAt_const _ _))
  --> e : r * ∑ x_1, 2 * inner ℝ (u x_1 x) ((fderiv ℝ (u x_1) x) (vv i k)) = r * 0
  simp only [mul_zero,mul_sum] at e
  --> e : ∑ i_1, r * (2 * inner ℝ (u i_1 x) ((fderiv ℝ (u i_1) x) (vv i k))) = 0
  rw [← sub_nonpos,← sum_sub_distrib]
  --> ⊢ ∑ x_1, (‖D b (u x_1) x i k‖ ^ 2 - ‖D b (u x_1) x i k - ↑r * u x_1 x‖ ^ 2) ≤ 0
  refine le_trans (sum_le_sum fun a _ => ?_) e.le
  --> a : A;  x✝ : a ∈ univ
  --> ⊢ ‖D b (u a) x i k‖ ^ 2 - ‖D b (u a) x i k - ↑r * u a x‖ ^ 2 ≤ r * (2 * inner ℝ (u a x) ((fderiv ℝ (u a) x) (vv i k)))
  simp [sqn,D,Complex.inner]
  nlinarith [sq_nonneg (r*(u a x).re),sq_nonneg (r*(u a x).im)]
lemma part (h : ℝ) (h0 : 0 ≤ h) (S : Set X) (hS : IsCompact S) : ∃ (A : Type) (_ : Fintype A) (u : A → X → ℂ),
    (∀ a, Sm (u a)) ∧ (∀ x, ∑ a, ‖u a x‖^2=1) ∧ (∀ a (s : G) (x : X), u a (x ∘ s.1)=u a x) ∧
    ∀ x ∈ S, ∀ i k, ∑ a, ‖D h (u a) x i k‖^2 ≤ 5/2*h*‖ka k‖^2 := by
  obtain ⟨c,rfl⟩ : ∃ c : ℝ, h=2*c^2 := ⟨√(h/2),by rw [Real.sq_sqrt] <;> linarith⟩
  --> ⊢ ∃ A x u, (∀ (a : A), Sm (u a)) ∧ … ∧ … ∧ ∀ x_1 ∈ S, ∀ (i : J) (k : Fin 3), ∑ a, ‖D (2 * c ^ 2) (u a) x_1 i k‖ ^ 2 ≤ 5 / 2 * (2 * c ^ 2) * ‖ka k‖ ^ 2
  obtain ⟨m,hm⟩ := hS.bddAbove_image (f := fun x : X => ∑ i, ‖ww c (x i)‖^2) (by unfold ww; /-> ⊢ ContinuousOn (fun x => ∑ i, ‖↑c * (↑((x i).ofLp 0) - I * ↑((x i).ofLp 1))‖ ^ 2) S -/ fun_prop)
  --> m : ℝ;  hm : m ∈ upperBounds ((fun x => ∑ i, ‖ww c (x i)‖ ^ 2) '' S)
  obtain ⟨M,hM⟩ := exists_nat_ge m
  --> M : ℕ;  hM : m ≤ ↑M
  let K := fun x => ∑ a, ‖FF c M a x‖^2
  have kp (x) : 0<K x := sum_pos' (fun _ _ => sq_nonneg _) ⟨fun _ => 0,mem_univ _,by simp [FF,per,sy,ff]; /-> x : X  ⊢ 0 < ↑(Fintype.card ↥G) ^ 2 -/ positivity⟩
  obtain ⟨g,gs,gn,gi⟩ : ∃ g : X → ℝ, Sm g ∧ (∀ x, g x^2*K x=1) ∧ ∀ x y, K x=K y → g x=g y := by
    refine ⟨fun x => (√(K x))⁻¹,?_,fun x => ?_,fun x y h => by simp only [h]⟩
    --> ⊢ Sm fun x => (√(K x))⁻¹
    · exact ((ContDiff.sum fun a _ => (Fsm c M a).norm_sq ℝ).sqrt fun x => (kp x).ne').inv fun x => (Real.sqrt_pos.2 (kp x)).ne'
    --> x : X  ⊢ (fun x => (√(K x))⁻¹) x ^ 2 * K x = 1
    · simp [Real.sq_sqrt (kp x).le,(kp x).ne']
  have gc : Sm fun x => (g x:ℂ) := smr.comp gs
  let u := fun a x => (g x:ℂ)*FF c M a x
  have s (a) : Sm (u a) := gc.mul (Fsm c M a)
  have n (x) : ∑ a, ‖u a x‖^2=1 := by simpa [u,K,mul_pow,mul_sum] using gn x
  refine ⟨_,inferInstance,u,s,n,fun a s x => ?_,fun x hx i k => ?_⟩
  --> a : J → Fin (M + 1);  s : ↥G;  x : X  ⊢ u a (x ∘ ⇑↑s) = u a x
  · have e (a) : FF c M a (x ∘ s.1)=FF c M a x := congrFun (pers (fun l (k : Fin (M+1)) => ff (ww c (x l)) k) s) a
    simp only [u,e,gi (x ∘ s.1) x (by simp only [K,e])]
  --> x : X;  hx : x ∈ S;  i : J;  k : Fin 3
  --> ⊢ ∑ a, ‖D (2 * c ^ 2) (u a) x i k‖ ^ 2 ≤ 5 / 2 * (2 * c ^ 2) * ‖ka k‖ ^ 2
  obtain ⟨r,hr⟩ := Fd c M x i k
  --> r : ℝ
  --> hr : ∀ (a : J → Fin (M + 1)), D (2 * c ^ 2) (FF c M a) x i k = ↑c * ka k * rep (fun l k => ff (ww c (x l)) ↑k) i (fun k => ee (ww c (x i)) ↑k) a + ↑r * FF c M a x
  have b := repb (fun l (k : Fin (M+1)) => ff (ww c (x l)) k) i _ (fock (ww c (x i)) M
    ((single_le_sum (f := fun i => ‖ww c (x i)‖^2) (fun _ _ => sq_nonneg _) (mem_univ i)).trans ((hm ⟨x,hx,rfl⟩).trans hM)))
  --> b : ns (rep (fun l k => ff (ww c (x l)) ↑k) i fun k => ee (ww c (x i)) ↑k) ≤ 5 * ns (per fun l k => ff (ww c (x l)) ↑k)
  generalize rep (A := Fin (M+1)) _ i _ = W at hr b
  --> W : (J → Fin (M + 1)) → ℂ
  --> hr : ∀ (a : J → Fin (M + 1)), D (2 * c ^ 2) (FF c M a) x i k = ↑c * ka k * W a + ↑r * FF c M a x
  --> b : ns W ≤ 5 * ns (per fun l k => ff (ww c (x l)) ↑k)
  refine (proj u s n _ x i k (r+fderiv ℝ g x (vv i k)/g x)).trans ?_
  --> ⊢ ∑ a, ‖D (2 * c ^ 2) (u a) x i k - ↑(r + (fderiv ℝ g x) (vv i k) / g x) * u a x‖ ^ 2 ≤ 5 / 2 * (2 * c ^ 2) * ‖ka k‖ ^ 2
  have g0 : (g x:ℂ) ≠ 0 := by intro z; have := gn x; /-> z : ↑(g x) = 0;  this : g x ^ 2 * K x = 1  ⊢ False -/ simp [Complex.ofReal_eq_zero.1 z] at this
  have e (a) : D (2*c^2) (u a) x i k-(r+fderiv ℝ g x (vv i k)/g x:ℝ)*u a x=g x*c*ka k*W a := by
    rw [← add_zero (2*c^2)]; simp only [u]; rw [Dmul gc (Fsm c M a),hr,Dre gs]; push_cast; field_simp; /-> ⊢ ↑(g x) * (↑c * ka k * W a + ↑r * FF c M a x) + FF c M a x * ↑((fderiv ℝ g x) (vv i k)) - FF c M a x * (↑(g x) * ↑r + ↑((fderiv ℝ g x) (vv i k))) = ↑(g x) * ↑c * ka k * W a -/ ring
  simp only [e,norm_mul,mul_pow,← mul_sum,Complex.norm_real,Real.norm_eq_abs,sq_abs]
  --> ⊢ g x ^ 2 * c ^ 2 * ‖ka k‖ ^ 2 * ∑ i, ‖W i‖ ^ 2 ≤ 5 / 2 * (2 * c ^ 2) * ‖ka k‖ ^ 2
  refine (mul_le_mul_of_nonneg_left (show _ ≤ 5*K x from b) (by positivity)).trans_eq ?_
  --> ⊢ g x ^ 2 * c ^ 2 * ‖ka k‖ ^ 2 * (5 * K x) = 5 / 2 * (2 * c ^ 2) * ‖ka k‖ ^ 2
  linear_combination 5*c^2*‖ka k‖^2*gn x
open Filter Topology
structure Ad (f : X → ℂ) : Prop where
  s : Sm f
  c : HasCompactSupport f
  p : ∀ i j : J, i ≠ j → (i.val<5 ↔ j.val<5) → ∀ x : X, f (x ∘ Equiv.swap i j) = -f x
instance haarX : (volume : Measure X).IsAddHaarMeasure := Measure.pi.isAddHaarMeasure _
lemma cd {F : Type} [NormedAddCommGroup F] [NormedSpace ℝ F] {f : X → F} (h : Sm f) (v) : Continuous fun x => fderiv ℝ f x v :=
  (h.continuous_fderiv (by simp)).clm_apply continuous_const
lemma csq {f : X → ℂ} (h : HasCompactSupport f) : HasCompactSupport fun x => ‖f x‖^2 := h.comp_left (g := fun z : ℂ => ‖z‖^2) (by simp)
lemma Ad.n {f} (h : Ad f) : Integrable fun x => ‖f x‖^2 := (h.s.continuous.norm.pow 2).integrable_of_hasCompactSupport (csq h.c)
def T (b f i x) := ∑ k, ‖D b f x i k‖^2/2
lemma Ad.t {f} (h : Ad f) (b i) : Integrable (T b f i) := by
  refine integrable_finset_sum _ fun k _ => Integrable.div_const ?_ _
  --> k : Fin 3;  x✝ : k ∈ univ  ⊢ Integrable (fun a => ‖D b f a i k‖ ^ 2) volume
  refine Continuous.integrable_of_hasCompactSupport ?_ (csq ((h.c.fderiv_apply ℝ _).add h.c.mul_left))
  --> ⊢ Continuous fun a => ‖D b f a i k‖ ^ 2
  have a : Continuous fun x : X => al (x i) k := by fin_cases k <;> simp [al] <;> fun_prop
  exact ((cd h.s _).add ((continuous_const.mul (smr.continuous.comp (continuous_const.mul a))).mul h.s.continuous)).norm.pow 2
lemma ibp {g : X → ℝ} (s : Sm g) (c : HasCompactSupport g) (v) : Integrable (fun x => fderiv ℝ g x v) ∧ ∫ x, fderiv ℝ g x v=0 := by
  have i : Integrable (fun x => fderiv ℝ g x v) := (cd s v).integrable_of_hasCompactSupport (c.fderiv_apply ℝ v)
  refine ⟨i,?_⟩
  --> ⊢ ∫ (x : X), (fderiv ℝ g x) v = 0
  simpa using integral_mul_fderiv_eq_neg_fderiv_mul_of_integrable (μ := volume) (f := fun _ : X => (1:ℝ)) (g := g) (v := v) (by simp) (by simpa using i)
    (by simpa using s.continuous.integrable_of_hasCompactSupport c) (by simp) (fun x _ => s.differentiable (by simp) x)
lemma hyd0 {f} (h : Ad f) (b i) (r : X → Space) (s : Sm r)
    (hr : ∀ x k (t : ℝ), r (x+t•vv i k)=r x+t•EuclideanSpace.single k 1) (e : ℝ) (he : 0<e) :
    Integrable (fun x => 1/√(‖r x‖^2+e)*‖f x‖^2) ∧ ∫ x, 1/√(‖r x‖^2+e)*‖f x‖^2 ≤ (∫ x, T b f i x)/11+11/2*∫ x, ‖f x‖^2 := by
  let p := fun x => √(‖r x‖^2+e)
  have p0 (x) : 0<p x := by positivity
  have ps : Sm p := ((s.norm_sq ℝ).add contDiff_const).sqrt fun x => by positivity
  let g := fun k x => r x k/p x*‖f x‖^2
  have gs (k) : Sm (g k) := ((contDiff_euclidean.1 s k).div ps fun x => (p0 x).ne').mul (h.s.norm_sq ℝ)
  have ib (k) := ibp (gs k) (csq h.c).mul_left (vv i k)
  --> ib : ∀ (k : Fin 3), Integrable (fun x => (fderiv ℝ (g k) x) (vv i k)) volume ∧ ∫ (x : X), (fderiv ℝ (g k) x) (vv i k) = 0
  have it : Integrable (fun x => 1/p x*‖f x‖^2) := ((continuous_const.div ps.continuous fun x => (p0 x).ne').mul (h.s.continuous.norm.pow 2)).integrable_of_hasCompactSupport (csq h.c).mul_left
  have pt (x k) : (1/p x/2-(1/p x/2+11/2)*(r x k/p x)^2)*‖f x‖^2 ≤ ‖D b f x i k‖^2/22+fderiv ℝ (g k) x (vv i k)/2 := by
    have d : HasDerivAt (fun t : ℝ => r (x+t•vv i k)) (EuclideanSpace.single k 1) 0 := by
      simpa [hr] using ((hasDerivAt_id (0:ℝ)).smul_const (EuclideanSpace.single k (1:ℝ))).const_add (r x)
    have d1 : HasDerivAt (fun t : ℝ => r (x+t•vv i k) k) 1 0 := by 
      convert (hasDerivAt_id' (0:ℝ)).const_add (r x k) using 1 <;> first | rfl | simp [hr]
    have d2 : HasDerivAt (fun t : ℝ => p (x+t•vv i k)) (r x k/p x) 0 := by
      refine ((d.norm_sq.add_const e).sqrt (by positivity)).congr_deriv ?_
      --> ⊢ 2 * inner ℝ (r (x + 0 • vv i k)) (EuclideanSpace.single k 1) / (2 * √(‖r (x + 0 • vv i k)‖ ^ 2 + e)) = (r x).ofLp k / p x
      simp [p,EuclideanSpace.inner_single_right]; /-> ⊢ 2 * (r x).ofLp k / (2 * √(‖r x‖ ^ 2 + e)) = (r x).ofLp k / √(‖r x‖ ^ 2 + e) -/ ring
    have z : fderiv ℝ (g k) x (vv i k)=(1-(r x k/p x)^2)/p x*‖f x‖^2+2*(r x k/p x)*(conj (f x)*D b f x i k).re := by
      rw [(ld (gs k) x _).unique ((d1.div d2 (p0 _).ne').mul (ld h.s x _).norm_sq)]
      --> ⊢ (1 * p (x + 0 • vv i k) - (r (x + 0 • vv i k)).ofLp k * ((r x).ofLp k / p x)) / p (x + 0 • vv i k) ^ 2 * ‖f (x + 0 • vv i k)‖ ^ 2 + ((fun t => (r (x + t • vv i k)).ofLp k) / fun t => p (x + t • vv i k)) 0 * (2 * inner ℝ (f (x + 0 • vv i k)) ((fderiv ℝ f x) (vv i k))) = …
      have := p0 x
      --> this : 0 < p x
      simp [D,Complex.inner]; field_simp; /-> ⊢ (p x ^ 2 - (r x).ofLp k ^ 2) * ‖f x‖ ^ 2 + p x ^ 2 * (r x).ofLp k * 2 * (((fderiv ℝ f x) (vv i k)).re * (f x).re + ((fderiv ℝ f x) (vv i k)).im * (f x).im) = (p x ^ 2 - (r x).ofLp k ^ 2) * ‖f x‖ ^ 2 + p x ^ 2 * (r x).ofLp k * 2 * ((f x).re * (((fderiv ℝ f x) (vv i k)).re + -((f x).im * b * al (x i) k)) + (f x).im * (((fderiv ℝ f x) (vv i k)).im + (f x).re * b * al (x i) k)) -/ ring
    rw [z]; generalize r x k/p x=q; generalize D b f x i k=w
    --> q : ℝ;  w : ℂ
    --> ⊢ (1 / p x / 2 - (1 / p x / 2 + 11 / 2) * q ^ 2) * ‖f x‖ ^ 2 ≤ ‖w‖ ^ 2 / 22 + ((1 - q ^ 2) / p x * ‖f x‖ ^ 2 + 2 * q * ((starRingEnd ℂ) (f x) * w).re) / 2
    simp only [sqn,Complex.mul_re,Complex.conj_re,Complex.conj_im]
    --> ⊢ … * ((f x).re ^ 2 + (f x).im ^ 2) ≤ (w.re ^ 2 + w.im ^ 2) / 22 + ((1 - q ^ 2) / p x * ((f x).re ^ 2 + (f x).im ^ 2) + 2 * q * ((f x).re * w.re - -(f x).im * w.im)) / 2
    linear_combination (1/22)*sq_nonneg (w.re+11*q*(f x).re)+(1/22)*sq_nonneg (w.im+11*q*(f x).im)
  have i1 := (h.t b i).div_const 11
  --> i1 : Integrable (fun x => T b f i x / 11) volume
  have i2 := h.n.const_mul (11/2)
  --> i2 : Integrable (fun x => 11 / 2 * ‖f x‖ ^ 2) volume
  have i3 := integrable_finset_sum univ fun k _ => (ib k).1.div_const 2
  --> i3 : Integrable (fun a => ∑ i_1, (fderiv ℝ (g i_1) a) (vv i i_1) / 2) volume
  refine ⟨it,(integral_mono it ((i1.add i2).add i3) fun x => ?_).trans_eq ?_⟩
  --> x : X
  --> ⊢ 1 / p x * ‖f x‖ ^ 2 ≤ (((fun x => T b f i x / 11) + fun x => 11 / 2 * ‖f x‖ ^ 2) + fun a => ∑ i_1, (fderiv ℝ (g i_1) a) (vv i i_1) / 2) x
  · have q : ∑ k, (r x k/p x)^2 ≤ 1 := by
      simp only [div_pow,← sum_div,← EuclideanSpace.real_norm_sq_eq,p]
      --> ⊢ ‖r x‖ ^ 2 / √(‖r x‖ ^ 2 + e) ^ 2 ≤ 1
      rw [Real.sq_sqrt (by positivity),div_le_one (by positivity)]; /-> ⊢ ‖r x‖ ^ 2 ≤ ‖r x‖ ^ 2 + e -/ linarith
    have q := mul_le_mul_of_nonneg_left q (show 0 ≤ (1/p x/2+11/2)*‖f x‖^2 by positivity)
    --> q : (1 / p x / 2 + 11 / 2) * ‖f x‖ ^ 2 * ∑ k, ((r x).ofLp k / p x) ^ 2 ≤ (1 / p x / 2 + 11 / 2) * ‖f x‖ ^ 2 * 1
    simp only [Pi.add_apply,T,Fin.sum_univ_three] at q ⊢
    --> q : (1 / p x / 2 + 11 / 2) * ‖f x‖ ^ 2 * (((r x).ofLp 0 / p x) ^ 2 + ((r x).ofLp 1 / p x) ^ 2 + ((r x).ofLp 2 / p x) ^ 2) ≤ …
    --> ⊢ 1 / p x * ‖f x‖ ^ 2 ≤ (‖D b f x i 0‖ ^ 2 / 2 + ‖D b f x i 1‖ ^ 2 / 2 + ‖D b f x i 2‖ ^ 2 / 2) / 11 + 11 / 2 * ‖f x‖ ^ 2 + ((fderiv ℝ (g 0) x) (vv i 0) / 2 + (fderiv ℝ (g 1) x) (vv i 1) / 2 + (fderiv ℝ (g 2) x) (vv i 2) / 2)
    linarith [pt x 0,pt x 1,pt x 2]
  --> ⊢ ∫ (x : X), (((fun x => T b f i x / 11) + fun x => 11 / 2 * ‖f x‖ ^ 2) + fun a => ∑ i_1, (fderiv ℝ (g i_1) a) (vv i i_1) / 2) x = …
  · rw [integral_add' (i1.add i2) i3,integral_add' i1 i2,integral_finset_sum _ fun k _ => (ib k).1.div_const 2]
    --> ⊢ ((∫ (a : X), T b f i a / 11) + ∫ (a : X), 11 / 2 * ‖f a‖ ^ 2) + ∑ i_1, ∫ (a : X), (fderiv ℝ (g i_1) a) (vv i i_1) / 2 = …
    simp [integral_div,integral_const_mul,fun k => (ib k).2]
lemma hyd {f} (h : Ad f) (b i) (r : X → Space) (s : Sm r)
    (hr : ∀ x k (t : ℝ), r (x+t•vv i k)=r x+t•EuclideanSpace.single k 1) :
    Integrable (fun x => 1/‖r x‖*‖f x‖^2) ∧ ∫ x, 1/‖r x‖*‖f x‖^2 ≤ (∫ x, T b f i x)/11+11/2*∫ x, ‖f x‖^2 := by
  have k (n : ℕ) := hyd0 h b i r s hr (1/(n+1)) (by positivity)
  --> k : ∀ (n : ℕ), Integrable (fun x => 1 / √(‖r x‖ ^ 2 + 1 / (↑n + 1)) * ‖f x‖ ^ 2) volume ∧ ∫ (x : X), 1 / √(‖r x‖ ^ 2 + 1 / (↑n + 1)) * ‖f x‖ ^ 2 ≤ (∫ (x : X), T b f i x) / 11 + 11 / 2 * ∫ (x : X), ‖f x‖ ^ 2
  set C := (∫ x, T b f i x)/11+11/2*∫ x, ‖f x‖^2
  --> ⊢ Integrable (fun x => 1 / ‖r x‖ * ‖f x‖ ^ 2) volume ∧ ∫ (x : X), 1 / ‖r x‖ * ‖f x‖ ^ 2 ≤ C
  have c1 := s.continuous.measurable
  --> c1 : Measurable r
  have c2 := h.s.continuous.measurable
  --> c2 : Measurable f
  have m : AEStronglyMeasurable (fun x => 1/‖r x‖*‖f x‖^2) volume := Measurable.aestronglyMeasurable (by fun_prop)
  have p : 0 ≤ᵐ[volume] (fun x => 1/‖r x‖*‖f x‖^2) := .of_forall fun x => by dsimp; /-> x : X  ⊢ 0 ≤ 1 / ‖r x‖ * ‖f x‖ ^ 2 -/ positivity
  have l : ∫⁻ x, ENNReal.ofReal (1/‖r x‖*‖f x‖^2) ≤ .ofReal C := by
    refine le_trans (lintegral_mono fun x => ?_) ((lintegral_liminf_le (u := atTop) (f := fun (n : ℕ) x => ENNReal.ofReal (1/√(‖r x‖^2+1/(n+1))*‖f x‖^2)) (by fun_prop)).trans ?_)
    --> x : X  ⊢ … ≤ liminf (fun i => ENNReal.ofReal (1 / √(‖r x‖ ^ 2 + 1 / (↑i + 1)) * ‖f x‖ ^ 2)) atTop
    · by_cases z : r x=0
      --> z : r x = 0
      · simp [z]
      --> z : ¬r x = 0
      have t := ENNReal.tendsto_ofReal ((((tendsto_one_div_add_atTop_nhds_zero_nat.const_add (‖r x‖^2)).sqrt).inv₀ (by simpa using z)).mul_const (‖f x‖^2))
      --> t : Tendsto (fun a => ENNReal.ofReal ((√(‖r x‖ ^ 2 + 1 / (↑a + 1)))⁻¹ * ‖f x‖ ^ 2)) atTop (𝓝 (ENNReal.ofReal ((√(‖r x‖ ^ 2 + 0))⁻¹ * ‖f x‖ ^ 2)))
      simpa using t.liminf_eq.ge
    --> ⊢ liminf (fun i => ∫⁻ (a : X), ENNReal.ofReal (1 / √(‖r a‖ ^ 2 + 1 / (↑i + 1)) * ‖f a‖ ^ 2)) atTop ≤ ENNReal.ofReal C
    · refine liminf_le_of_frequently_le' (.of_forall fun n => ?_)
      --> n : ℕ  ⊢ ∫⁻ (a : X), ENNReal.ofReal (1 / √(‖r a‖ ^ 2 + 1 / (↑n + 1)) * ‖f a‖ ^ 2) ≤ ENNReal.ofReal C
      rw [← ofReal_integral_eq_lintegral_ofReal (k n).1 (.of_forall fun x => by dsimp; /-> x : X  ⊢ 0 ≤ 1 / √(‖r x‖ ^ 2 + 1 / (↑n + 1)) * ‖f x‖ ^ 2 -/ positivity)]
      --> ⊢ ENNReal.ofReal (∫ (x : X), 1 / √(‖r x‖ ^ 2 + 1 / (↑n + 1)) * ‖f x‖ ^ 2) ≤ ENNReal.ofReal C
      exact ENNReal.ofReal_le_ofReal (k n).2
  refine ⟨⟨m,(hasFiniteIntegral_iff_ofReal p).2 (l.trans_lt ENNReal.ofReal_lt_top)⟩,?_⟩
  --> ⊢ ∫ (x : X), 1 / ‖r x‖ * ‖f x‖ ^ 2 ≤ C
  rw [integral_eq_lintegral_of_nonneg_ae p m]
  --> ⊢ (∫⁻ (a : X), ENNReal.ofReal (1 / ‖r a‖ * ‖f a‖ ^ 2)).toReal ≤ C
  exact ENNReal.toReal_le_of_le_ofReal (by simp only [C,T]; positivity) l
def U (i : J) (x : X) := (nuclei.map fun n => n.1/‖x i-n.2‖).sum
def W (x : X) := ∑ i, ∑ j ∈ Iio i, 1/‖x i-x j‖
def Rn := nuclearRepulsion nuclei
def V (x : X) := coulomb nuclei x+Rn
lemma Ve (x) : V x=W x-∑ i, U i x+Rn := by simp only [V,coulomb,W,U,sum_sub_distrib]
lemma Ad.u {f} (h : Ad f) (b i) : Integrable (fun x => U i x*‖f x‖^2) ∧ ∫ x, U i x*‖f x‖^2 ≤ (∫ x, T b f i x)+121/2*∫ x, ‖f x‖^2 := by
  have k (c : Space) := hyd h b i (fun x => x i-c) (by unfold Sm; fun_prop) (by intros; simp [vv]; /-> c : Space;  x✝ : X;  k✝ : Fin 3  ⊢ x✝ i + t✝ • EuclideanSpace.single k✝ 1 - c = x✝ i - c + t✝ • EuclideanSpace.single k✝ 1 -/ abel)
  --> k : ∀ (c : Space), Integrable (fun x => 1 / ‖x i - c‖ * ‖f x‖ ^ 2) volume ∧ ∫ (x : X), 1 / ‖x i - c‖ * ‖f x‖ ^ 2 ≤ (∫ (x : X), T b f i x) / 11 + 11 / 2 * ∫ (x : X), ‖f x‖ ^ 2
  have e (x) : U i x*‖f x‖^2=∑ n : Fin 4, (![4,5,1,1] n:ℝ)*(1/‖x i-(nuclei.getD n 0).2‖*‖f x‖^2) := by
    simp [U,nuclei,Fin.sum_univ_four]; /-> ⊢ (4 / ‖x i - !₂[-1.996, 0, 0]‖ + (5 / ‖x i - !₂[1.699, 0, 0]‖ + (‖x i - !₂[-4.46, 0, 0]‖⁻¹ + ‖x i - !₂[3.947, 0, 0]‖⁻¹))) * ‖f x‖ ^ 2 = 4 * (‖x i - !₂[-1.996, 0, 0]‖⁻¹ * ‖f x‖ ^ 2) + 5 * (‖x i - !₂[1.699, 0, 0]‖⁻¹ * ‖f x‖ ^ 2) + ‖x i - !₂[-4.46, 0, 0]‖⁻¹ * ‖f x‖ ^ 2 + ‖x i - !₂[3.947, 0, 0]‖⁻¹ * ‖f x‖ ^ 2 -/ ring
  simp only [e]
  --> ⊢ Integrable (fun x => ∑ n, ![4, 5, 1, 1] n * (1 / ‖x i - (nuclei.getD (↑n) 0).2‖ * ‖f x‖ ^ 2)) volume ∧ ∫ (x : X), ∑ n, ![4, 5, 1, 1] n * (1 / ‖x i - (nuclei.getD (↑n) 0).2‖ * ‖f x‖ ^ 2) ≤ …
  refine ⟨integrable_finset_sum _ fun n _ => (k _).1.const_mul _,?_⟩
  --> ⊢ ∫ (x : X), ∑ n, ![4, 5, 1, 1] n * (1 / ‖x i - (nuclei.getD (↑n) 0).2‖ * ‖f x‖ ^ 2) ≤ (∫ (x : X), T b f i x) + 121 / 2 * ∫ (x : X), ‖f x‖ ^ 2
  rw [integral_finset_sum _ fun n _ => (k _).1.const_mul _]
  --> ⊢ ∑ i_1, ∫ (a : X), ![4, 5, 1, 1] i_1 * (1 / ‖a i - (nuclei.getD (↑i_1) 0).2‖ * ‖f a‖ ^ 2) ≤ …
  simp only [integral_const_mul]
  --> ⊢ ∑ x, ![4, 5, 1, 1] x * ∫ (a : X), 1 / ‖a i - (nuclei.getD (↑x) 0).2‖ * ‖f a‖ ^ 2 ≤ …
  refine (sum_le_sum fun n _ => mul_le_mul_of_nonneg_left (k _).2 (by fin_cases n <;> simp)).trans_eq ?_
  --> ⊢ ∑ i_1, ![4, 5, 1, 1] i_1 * ((∫ (x : X), T b f i x) / 11 + 11 / 2 * ∫ (x : X), ‖f x‖ ^ 2) = …
  simp [Fin.sum_univ_four]; /-> ⊢ 4 * … + 5 * ((∫ (x : X), T b f i x) / 11 + 11 / 2 * ∫ (x : X), ‖f x‖ ^ 2) + ((∫ (x : X), T b f i x) / 11 + 11 / 2 * ∫ (x : X), ‖f x‖ ^ 2) + ((∫ (x : X), T b f i x) / 11 + 11 / 2 * ∫ (x : X), ‖f x‖ ^ 2) = … -/ ring
lemma Ad.w {f} (h : Ad f) : Integrable fun x => W x*‖f x‖^2 := by
  simp only [W,sum_mul]
  --> ⊢ Integrable (fun x => ∑ x_1, ∑ i < x_1, 1 / ‖x x_1 - x i‖ * ‖f x‖ ^ 2) volume
  exact integrable_finset_sum _ fun i _ => integrable_finset_sum _ fun j hj =>
    (hyd h 0 i (fun x => x i-x j) (by unfold Sm; fun_prop) (by intros; simp [vv,(mem_Iio.1 hj).ne]; abel)).1
def q (b f x) := ∑ i, T b f i x+V x*‖f x‖^2
lemma qe (b f) : q b f=fun x => ∑ i, (T b f i x-U i x*‖f x‖^2)+W x*‖f x‖^2+Rn*‖f x‖^2 := by
  ext x; simp only [q,Ve,sum_sub_distrib,← sum_mul]; /-> x : X  ⊢ ∑ i, T b f i x + (W x - ∑ i, U i x + Rn) * ‖f x‖ ^ 2 = ∑ i, T b f i x - (∑ i, U i x) * ‖f x‖ ^ 2 + W x * ‖f x‖ ^ 2 + Rn * ‖f x‖ ^ 2 -/ ring
lemma Ad.e {f} (h : Ad f) (b) : Integrable (q b f) ∧ (Rn-605)*(∫ x, ‖f x‖^2) ≤ ∫ x, q b f x := by
  have a (i) : Integrable fun x => T b f i x-U i x*‖f x‖^2 := (h.t b i).sub (h.u b i).1
  have s := integrable_finset_sum univ fun i _ => a i
  --> s : Integrable (fun a => ∑ i, (T b f i a - U i a * ‖f a‖ ^ 2)) volume
  rw [qe]; refine ⟨(s.add h.w).add (h.n.const_mul _),?_⟩
  --> ⊢ (Rn - 605) * ∫ (x : X), ‖f x‖ ^ 2 ≤ ∫ (x : X), (fun x => ∑ i, (T b f i x - U i x * ‖f x‖ ^ 2) + W x * ‖f x‖ ^ 2 + Rn * ‖f x‖ ^ 2) x
  rw [integral_add (s.fun_add h.w) (h.n.const_mul _),integral_add s h.w,integral_finset_sum _ fun i _ => a i,integral_const_mul]
  --> ⊢ (Rn - 605) * ∫ (x : X), ‖f x‖ ^ 2 ≤ ((∑ i, ∫ (a : X), T b f i a - U i a * ‖f a‖ ^ 2) + ∫ (a : X), W a * ‖f a‖ ^ 2) + Rn * ∫ (a : X), ‖f a‖ ^ 2
  have l (i) : -121/2*(∫ x, ‖f x‖^2) ≤ ∫ x, T b f i x-U i x*‖f x‖^2 := by
    rw [integral_sub (h.t b i) (h.u b i).1]; /-> ⊢ -121 / 2 * ∫ (x : X), ‖f x‖ ^ 2 ≤ (∫ (a : X), T b f i a) - ∫ (a : X), U i a * ‖f a‖ ^ 2 -/ linarith [(h.u b i).2]
  have l := sum_le_sum (s := univ) fun i _ => l i
  --> l : ∑ i, -121 / 2 * ∫ (x : X), ‖f x‖ ^ 2 ≤ ∑ i, ∫ (x : X), T b f i x - U i x * ‖f x‖ ^ 2
  simp at l
  --> l : 10 * (-121 / 2 * ∫ (x : X), ‖f x‖ ^ 2) ≤ ∑ i, ∫ (x : X), T b f i x - U i x * ‖f x‖ ^ 2
  have : 0 ≤ ∫ x, W x*‖f x‖^2 := by unfold W; /-> ⊢ 0 ≤ ∫ (x : X), (∑ i, ∑ j < i, 1 / ‖x i - x j‖) * ‖f x‖ ^ 2 -/ positivity
  linarith
def ES (b : ℝ) := {e | ∃ f, Ad f ∧ (∫ x, ‖f x‖^2)=1 ∧ e=∫ x, q b f x}
def En (b) := sInf (ES b)
lemma low (b) : Rn-605 ∈ lowerBounds (ES b) := by
  rintro _ ⟨f,h,n,rfl⟩; /-> f : X → ℂ;  h : Ad f;  n : ∫ (x : X), ‖f x‖ ^ 2 = 1  ⊢ Rn - 605 ≤ ∫ (x : X), q b f x -/ simpa only [n,mul_one] using (h.e b).2
lemma Ad.mul {f u : X → ℂ} (h : Ad f) (s : Sm u) (p : ∀ (s : G) (x : X), u (x ∘ s.1)=u x) : Ad fun x => u x*f x :=
  ⟨s.mul h.s,h.c.mul_left,fun i j a b x => by simp [h.p i j a b,p ⟨_,swG b⟩]⟩
lemma hom0 {f} (h : Ad f) (b e : ℝ) (k : ∀ c : ℝ, (∫ x, ‖c*f x‖^2)=1 → e ≤ ∫ x, q b (fun x => c*f x) x) :
    e*(∫ x, ‖f x‖^2) ≤ ∫ x, q b f x := by
  rcases (show 0 ≤ ∫ x, ‖f x‖^2 by positivity).eq_or_lt with z|z
  --> z : 0 = ∫ (x : X), ‖f x‖ ^ 2
  · simpa [← z] using (h.e b).2
  --> z : 0 < ∫ (x : X), ‖f x‖ ^ 2
  have d (c : ℝ) (x i k) : D b (fun x => c*f x) x i k=c*D b f x i k := by
    simpa [D] using Dmul (u := fun _ => c) contDiff_const h.s b 0 x i k
  have w (c : ℝ) (x) : q b (fun x => c*f x) x=c^2*q b f x := by
    simp [q,T,d,mul_pow,mul_div_assoc,← mul_sum]; /-> ⊢ c ^ 2 * ∑ i, ∑ i_1, ‖D b f x i i_1‖ ^ 2 / 2 + V x * (c ^ 2 * ‖f x‖ ^ 2) = c ^ 2 * (∑ i, ∑ k, ‖D b f x i k‖ ^ 2 / 2 + V x * ‖f x‖ ^ 2) -/ ring
  have := k (√(∫ x, ‖f x‖^2)⁻¹)
  --> this : ∫ (x : X), ‖↑√(∫ (x : X), ‖f x‖ ^ 2)⁻¹ * f x‖ ^ 2 = 1 → e ≤ ∫ (x : X), q b (fun x => ↑√(∫ (x : X), ‖f x‖ ^ 2)⁻¹ * f x) x
  simp only [w,norm_mul,mul_pow,Complex.norm_real,Real.norm_eq_abs,sq_abs,integral_const_mul,Real.sq_sqrt (inv_pos.2 z).le] at this
  --> this : (∫ (x : X), ‖f x‖ ^ 2)⁻¹ * ∫ (a : X), ‖f a‖ ^ 2 = 1 → e ≤ (∫ (x : X), ‖f x‖ ^ 2)⁻¹ * ∫ (a : X), q b f a
  exact (le_inv_mul_iff₀' z).1 (this (inv_mul_cancel₀ z.ne'))
lemma hom {f} (h : Ad f) (b) : En b*(∫ x, ‖f x‖^2) ≤ ∫ x, q b f x :=
  hom0 h b _ fun c n => csInf_le ⟨_,low b⟩ ⟨_,h.mul contDiff_const (fun _ _ => rfl),n,rfl⟩
lemma mid (b h : ℝ) (h0 : 0 ≤ h) (ne : (ES b).Nonempty) : (En (b+h)+En (b+ -h))/2-25*h ≤ En b := by
  refine le_csInf ne ?_
  --> ⊢ ∀ b_1 ∈ ES b, (En (b + h) + En (b + -h)) / 2 - 25 * h ≤ b_1
  rintro _ ⟨f,hf,nf,rfl⟩
  --> f : X → ℂ;  hf : Ad f;  nf : ∫ (x : X), ‖f x‖ ^ 2 = 1
  --> ⊢ (En (b + h) + En (b + -h)) / 2 - 25 * h ≤ ∫ (x : X), q b f x
  obtain ⟨A,_,u,s,n,p,d⟩ := part h h0 _ hf.c
  --> A : Type;  w✝ : Fintype A;  u : A → X → ℂ;  s : ∀ (a : A), Sm (u a)
  --> n : ∀ (x : X), ∑ a, ‖u a x‖ ^ 2 = 1;  p : ∀ (a : A) (s : ↥G) (x : X), u a (x ∘ ⇑↑s) = u a x
  --> d : ∀ x ∈ tsupport f, ∀ (i : J) (k : Fin 3), ∑ a, ‖D h (u a) x i k‖ ^ 2 ≤ 5 / 2 * h * ‖ka k‖ ^ 2
  have a1 (a) := hf.mul (s a) (p a)
  --> a1 : ∀ (a : A), Ad fun x => u a x * f x
  have a2 (a) := hf.mul (smc (s a)) (fun s x => by rw [p])
  --> a2 : ∀ (a : A), Ad fun x => (starRingEnd ℂ) (u a x) * f x
  let Z := fun a x => q (b+h) (fun x => u a x*f x) x+q (b+ -h) (fun x => conj (u a x)*f x) x
  have iz (a) : Integrable (Z a) := ((a1 a).e _).1.add ((a2 a).e _).1
  have l (a) : (En (b+h)+En (b+ -h))*(∫ x, ‖u a x*f x‖^2) ≤ ∫ x, Z a x := by
    rw [integral_add ((a1 a).e _).1 ((a2 a).e _).1]
    --> ⊢ … ≤ (∫ (a_1 : X), q (b + h) (fun x => u a x * f x) a_1) + ∫ (a_1 : X), q (b + -h) (fun x => (starRingEnd ℂ) (u a x) * f x) a_1
    simpa [add_mul] using add_le_add (hom (a1 a) (b+h)) (hom (a2 a) (b+ -h))
  have l := sum_le_sum (s := univ) fun a _ => l a
  --> l : ∑ i, (En (b + h) + En (b + -h)) * ∫ (x : X), ‖u i x * f x‖ ^ 2 ≤ ∑ i, ∫ (x : X), Z i x
  rw [← mul_sum,← integral_finset_sum _ fun a _ => (a1 a).n,← integral_finset_sum _ fun a _ => iz a] at l
  --> l : (En (b + h) + En (b + -h)) * ∫ (a : X), ∑ i, ‖u i a * f a‖ ^ 2 ≤ ∫ (a : X), ∑ i, Z i a
  simp only [norm_mul,mul_pow,← sum_mul,n,one_mul,nf] at l
  --> l : (En (b + h) + En (b + -h)) * 1 ≤ ∫ (a : X), ∑ i, Z i a
  have alg (u d e f : ℂ) : ‖u*d+e*f‖^2/2=2*‖u‖^2*(‖d‖^2/2)+‖e‖^2*‖f‖^2+(conj u*e).re*(2*(conj d*f).re)-‖conj u*d+conj e*f‖^2/2 := by simp [sqn]; ring
  have z (a x) : Z a x=‖u a x‖^2*(2*q b f x)+(∑ i, ∑ k, ‖D h (u a) x i k‖^2)*‖f x‖^2+∑ i, ∑ k, (conj (u a x)*D h (u a) x i k).re*(2*(conj (D b f x i k)*f x).re) := by
    simp only [Z,q,T,Dmul (s a) hf.s,Dmul (smc (s a)) hf.s,Dc (s a),alg (u a x),sum_sub_distrib,sum_add_distrib,← mul_sum,← sum_mul,norm_mul,Complex.norm_conj]; ring
  have cr (x i k) : ∑ a, (conj (u a x)*D h (u a) x i k).re=0 := by
    have d := HasDerivAt.fun_sum (u := univ) fun a _ => (ld (s a) x (vv i k)).norm_sq
    --> d : HasDerivAt (fun y => ∑ i_1, ‖u i_1 (x + y • vv i k)‖ ^ 2) (∑ i_1, 2 * inner ℝ (u i_1 (x + 0 • vv i k)) ((fderiv ℝ (u i_1) x) (vv i k))) 0
    simp only [n,zero_smul,add_zero] at d
    --> d : HasDerivAt (fun y => 1) (∑ x_1, 2 * inner ℝ (u x_1 x) ((fderiv ℝ (u x_1) x) (vv i k))) 0
    have e := congrArg (fun t : ℝ => t/2) (d.unique (hasDerivAt_const _ _))
    --> e : (∑ x_1, 2 * inner ℝ (u x_1 x) ((fderiv ℝ (u x_1) x) (vv i k))) / 2 = 0 / 2
    simp only [zero_div,sum_div] at e
    --> e : ∑ i_1, 2 * inner ℝ (u i_1 x) ((fderiv ℝ (u i_1) x) (vv i k)) / 2 = 0
    refine Eq.trans (sum_congr rfl fun a _ => ?_) e
    --> a : A;  x✝ : a ∈ univ
    --> ⊢ ((starRingEnd ℂ) (u a x) * D h (u a) x i k).re = 2 * inner ℝ (u a x) ((fderiv ℝ (u a) x) (vv i k)) / 2
    simp [D,Complex.inner]; /-> ⊢ (u a x).re * (((fderiv ℝ (u a) x) (vv i k)).re + -(h * al (x i) k * (u a x).im)) + (u a x).im * (((fderiv ℝ (u a) x) (vv i k)).im + h * al (x i) k * (u a x).re) = ((fderiv ℝ (u a) x) (vv i k)).re * (u a x).re + ((fderiv ℝ (u a) x) (vv i k)).im * (u a x).im -/ ring
  have cz (x) : ∑ a, ∑ i, ∑ k, (conj (u a x)*D h (u a) x i k).re*(2*(conj (D b f x i k)*f x).re)=0 := by
    rw [sum_comm]; refine sum_eq_zero fun i _ => ?_
    --> i : J;  x✝ : i ∈ univ  ⊢ ∑ x_1, ∑ k, ((starRingEnd ℂ) (u x_1 x) * D h (u x_1) x i k).re * … = 0
    rw [sum_comm]; /-> ⊢ ∑ y, ∑ x_1, ((starRingEnd ℂ) (u x_1 x) * D h (u x_1) x i y).re * (2 * ((starRingEnd ℂ) (D b f x i y) * f x).re) = 0 -/ simp only [← sum_mul,cr,zero_mul,sum_const_zero]
  have i1 := (hf.e b).1.const_mul 2
  --> i1 : Integrable (fun x => 2 * q b f x) volume
  have i2 := hf.n.const_mul (50*h)
  --> i2 : Integrable (fun x => 50 * h * ‖f x‖ ^ 2) volume
  have m := integral_mono (integrable_finset_sum univ fun a _ => iz a) (i1.fun_add i2) (fun x => by
    --> x : X  ⊢ ∑ i, Z i x ≤ 2 * q b f x + 50 * h * ‖f x‖ ^ 2
    simp only [z,sum_add_distrib,cz,add_zero,← sum_mul,n,one_mul,add_le_add_iff_left]
    --> ⊢ (∑ i, ∑ i_1, ∑ k, ‖D h (u i) x i_1 k‖ ^ 2) * ‖f x‖ ^ 2 ≤ 50 * h * ‖f x‖ ^ 2
    by_cases e : f x=0
    --> e : f x = 0
    · simp [e]
    --> e : ¬f x = 0
    apply mul_le_mul_of_nonneg_right _ (sq_nonneg _)
    --> ⊢ ∑ i, ∑ i_1, ∑ k, ‖D h (u i) x i_1 k‖ ^ 2 ≤ 50 * h
    rw [sum_comm]
    --> ⊢ ∑ y, ∑ x_1, ∑ k, ‖D h (u x_1) x y k‖ ^ 2 ≤ 50 * h
    refine (sum_le_sum fun i _ => sum_comm.trans_le (sum_le_sum fun k _ => d x (subset_tsupport f e) i k)).trans_eq ?_
    --> ⊢ ∑ i, ∑ i, 5 / 2 * h * ‖ka i‖ ^ 2 = 50 * h
    simp [Fin.sum_univ_three,ka]; /-> ⊢ 10 * (5 / 2 * h) + 10 * (5 / 2 * h) = 50 * h -/ ring)
  --> m : ∫ (x : X), ∑ i, Z i x ≤ ∫ (x : X), 2 * q b f x + 50 * h * ‖f x‖ ^ 2
  rw [integral_add i1 i2,integral_const_mul,integral_const_mul,nf] at m
  --> m : ∫ (x : X), ∑ i, Z i x ≤ (2 * ∫ (a : X), q b f a) + 50 * h * 1
  linarith
lemma top {f} (h : Ad f) (n : (∫ x, ‖f x‖^2)=1) : En 0 ≤ Rn := by
  let P := fun s : ℝ => s^2*(∫ x, ∑ i, T 0 f i x)+s*(∫ x, W x*‖f x‖^2)+Rn
  have k (s : ℝ) (hs : 0<s) : En 0 ≤ P s := by
    have a : Ad fun x => f (s•x) := ⟨h.s.comp (by fun_prop),h.c.comp_smul hs.ne',fun i j a b x => h.p i j a b (s•x)⟩
    have i1 := (integrable_finset_sum univ fun i _ => h.t 0 i).const_mul (s^2)
    --> i1 : Integrable (fun x => s ^ 2 * ∑ i, T 0 f i x) volume
    have i2 := h.w.const_mul s
    --> i2 : Integrable (fun x => s * (W x * ‖f x‖ ^ 2)) volume
    have i3 := h.n.const_mul Rn
    --> i3 : Integrable (fun x => Rn * ‖f x‖ ^ 2) volume
    let g := fun x => s^2*(∑ i, T 0 f i x)+s*(W x*‖f x‖^2)+Rn*‖f x‖^2
    have ig : Integrable g := (i1.add i2).add i3
    have eg : ∫ x, g x=P s := by
      rw [integral_add (i1.fun_add i2) i3,integral_add i1 i2]; /-> ⊢ ((∫ (a : X), s ^ 2 * ∑ i, T 0 f i a) + ∫ (a : X), s * (W a * ‖f a‖ ^ 2)) + ∫ (a : X), Rn * ‖f a‖ ^ 2 = P s -/ simp only [integral_const_mul,n,mul_one,P]
    have l := (hom a 0).trans (integral_mono (a.e 0).1 (ig.comp_smul hs.ne') fun x => by
      --> x : X  ⊢ q 0 (fun x => f (s • x)) x ≤ g (s • x)
      have t (i) : T 0 (fun x => f (s•x)) i x=s^2*T 0 f i (s•x) := by
        simp [T,D,fderiv_comp_smul,mul_pow,mul_sum,mul_div_assoc]
      have w : W x=s*W (s•x) := by
        simp only [W,mul_sum,Pi.smul_apply,← smul_sub,norm_smul,Real.norm_of_nonneg hs.le,← mul_div_assoc,mul_div_mul_left _ _ hs.ne']
      have u : 0 ≤ (∑ i, U i x)*‖f (s•x)‖^2 := by simp only [U,nuclei,List.map,List.sum_cons,List.sum_nil]; /-> ⊢ 0 ≤ (∑ i, (4 / ‖x i - !₂[-1.996, 0, 0]‖ + (5 / ‖x i - !₂[1.699, 0, 0]‖ + (1 / ‖x i - !₂[-4.46, 0, 0]‖ + (1 / ‖x i - !₂[3.947, 0, 0]‖ + 0))))) * ‖f (s • x)‖ ^ 2 -/ positivity
      simp only [q,t,Ve,w,g,← mul_sum]; /-> ⊢ s ^ 2 * ∑ i, T 0 f i (s • x) + (s * W (s • x) - ∑ i, U i x + Rn) * ‖f (s • x)‖ ^ 2 ≤ s ^ 2 * ∑ i, T 0 f i (s • x) + s * (W (s • x) * ‖f (s • x)‖ ^ 2) + Rn * ‖f (s • x)‖ ^ 2 -/ linarith)
    --> l : En 0 * ∫ (x : X), ‖f (s • x)‖ ^ 2 ≤ ∫ (x : X), g (s • x)
    rw [Measure.integral_comp_smul volume g,Measure.integral_comp_smul volume (fun x => ‖f x‖^2),n,eg,smul_eq_mul,smul_eq_mul,mul_one,mul_comm] at l
    --> l : |(s ^ Module.finrank ℝ X)⁻¹| * En 0 ≤ |(s ^ Module.finrank ℝ X)⁻¹| * P s
    exact le_of_mul_le_mul_left l (by positivity)
  have c : Continuous P := by fun_prop
  simpa [P] using ge_of_tendsto (c.continuousWithinAt (s := Set.Ioi 0) (x := 0)) (eventually_nhdsWithin_of_forall k)
lemma Ad.re {f} (h : Ad f) : Pauli 5 fun x => (f x).re := fun i j a b x => by simp [h.p i j a b]
lemma Ad.im {f} (h : Ad f) : Pauli 5 fun x => (f x).im := fun i j a b x => by simp [h.p i j a b]
lemma mag (b) : energyInField b 10 5 nuclei=En b := by
  have a (r : Space) (k) : ![-b*r 1/2,b*r 0/2,0] k=b*al r k := by fin_cases k <;> simp [al] <;> ring
  rw [energyInField,show ((5:ℕ):ℝ)-(10:ℕ)/2=0 by norm_num,mul_zero,add_zero]
  --> ⊢ ((molecule 10 5 nuclei).magneticEnergy fun r => !₂[-b * r.ofLp 1 / 2, b * r.ofLp 0 / 2, 0]) = En b
  refine congrArg sInf (Set.ext fun e => ?_)
  --> e : ℝ  ⊢ (long)
  simp only [Set.mem_setOf_eq,a,molecule,mul_one]
  --> ⊢ (∃ ψ, ContDiff ℝ (↑⊤) ψ ∧ HasCompactSupport ψ ∧ (Pauli 5 fun x => (ψ x).re) ∧ (Pauli 5 fun x => (ψ x).im) ∧ ∫ (x : Fin 10 → Space), ‖ψ x‖ ^ 2 = 1 ∧ e = ∫ (x : Fin 10 → Space), ∑ x_1, ∑ x_2, ‖(fderiv ℝ ψ x) (Pi.single x_1 (EuclideanSpace.single x_2 1)) + I * ↑(b * al (x x_1) x_2) * ψ x‖ ^ 2 / 2 + (coulomb nuclei x + nuclearRepulsion nuclei) * ‖ψ x‖ ^ 2) ↔ e ∈ ES b
  constructor
  --> ⊢ … → e ∈ ES b
  · rintro ⟨f,s,c,r,m,n,e⟩
    --> f : (Fin 10 → Space) → ℂ;  s : ContDiff ℝ (↑⊤) f;  c : HasCompactSupport f
    --> r : Pauli 5 fun x => (f x).re;  m : Pauli 5 fun x => (f x).im
    --> n : ∫ (x : Fin 10 → Space), ‖f x‖ ^ 2 = 1
    --> e : e✝ = ∫ (x : Fin 10 → Space), ∑ x_1, ∑ x_2, ‖(fderiv ℝ f x) (Pi.single x_1 (EuclideanSpace.single x_2 1)) + I * ↑(b * al (x x_1) x_2) * f x‖ ^ 2 / 2 + (coulomb nuclei x + nuclearRepulsion nuclei) * ‖f x‖ ^ 2
    --> ⊢ e✝ ∈ ES b
    exact ⟨f,⟨s,c,fun i j a b x => Complex.ext (r i j a b x) (m i j a b x)⟩,n,e⟩
  --> ⊢ e ∈ ES b → ∃ ψ, …
  · rintro ⟨f,h,n,e⟩; /-> f : X → ℂ;  h : Ad f;  n : ∫ (x : X), ‖f x‖ ^ 2 = 1;  e : e✝ = ∫ (x : X), q b f x  ⊢ ∃ ψ, ContDiff ℝ (↑⊤) ψ ∧ HasCompactSupport ψ ∧ (Pauli 5 fun x => (ψ x).re) ∧ (Pauli 5 fun x => (ψ x).im) ∧ … ∧ e✝ = … -/ exact ⟨f,h.s,h.c,h.re,h.im,n,e⟩
abbrev Mo := molecule 10 5 nuclei
lemma adr {f : X → ℝ} (s : Sm f) (c : HasCompactSupport f) (p : Pauli 5 f) : Ad fun x => f x :=
  ⟨smr.comp s,c.comp_left Complex.ofReal_zero,fun i j a b x => by simp [p i j a b]⟩
lemma enr {f : X → ℝ} (s : Sm f) : Mo.energy f=∫ x, q 0 (fun x => f x) x := by
  simp [Particles.energy,kinetic,molecule,q,T,Dre s,V,Rn,vv]
lemma subE : Mo.energy '' {f | Mo.IsState f} ⊆ ES 0 := by
  rintro _ ⟨f,⟨s,c,p,n⟩,rfl⟩; /-> f : (Fin 10 → Space) → ℝ;  s : ContDiff ℝ (↑⊤) f;  c : HasCompactSupport f;  p : Mo.Allowed f;  n : ∫ (x : Fin 10 → Space), f x ^ 2 = 1  ⊢ Mo.energy f ∈ ES 0 -/ exact ⟨_,adr s c p,by simpa using n,enr s⟩
lemma lbE (e) (l : e ∈ lowerBounds (Mo.energy '' {f | Mo.IsState f})) : e ∈ lowerBounds (ES 0) := by
  have k {f : X → ℝ} (s : Sm f) (c : HasCompactSupport f) (p : Pauli 5 f) := hom0 (adr s c p) 0 e fun t n => by
    --> f : X → ℝ;  s : Sm f;  c : HasCompactSupport f;  p : Pauli 5 f;  t : ℝ
    --> n : ∫ (x : X), ‖↑t * ↑(f x)‖ ^ 2 = 1  ⊢ e ≤ ∫ (x : X), q 0 (fun x => ↑t * ↑(f x)) x
    have z : Sm fun x => t*f x := contDiff_const.mul s
    have := l ⟨_,⟨z,c.mul_left,fun i j a b x => by simp [p i j a b],by simpa [mul_pow] using n⟩,enr z⟩
    --> this : e ≤ ∫ (x : X), q 0 (fun x => ↑(t * f x)) x
    simpa using this
  --> k : ∀ {f : X → ℝ}, Sm f → HasCompactSupport f → Pauli 5 f → e * ∫ (x : X), ‖↑(f x)‖ ^ 2 ≤ ∫ (x : X), q 0 (fun x => ↑(f x)) x
  rintro _ ⟨f,h,n,rfl⟩
  --> f : X → ℂ;  h : Ad f;  n : ∫ (x : X), ‖f x‖ ^ 2 = 1  ⊢ e ≤ ∫ (x : X), q 0 f x
  have s1 : Sm fun x => (f x).re := Complex.reCLM.contDiff.comp h.s
  have s2 : Sm fun x => (f x).im := Complex.imCLM.contDiff.comp h.s
  have c1 := h.c.comp_left Complex.zero_re
  --> c1 : HasCompactSupport (Complex.re ∘ f)
  have c2 := h.c.comp_left Complex.zero_im
  --> c2 : HasCompactSupport (Complex.im ∘ f)
  have a := adr s1 c1 h.re
  --> a : Ad fun x => ↑(f x).re
  have b := adr s2 c2 h.im
  --> b : Ad fun x => ↑(f x).im
  have m := add_le_add (k s1 c1 h.re) (k s2 c2 h.im)
  --> m : (e * ∫ (x : X), ‖↑(f x).re‖ ^ 2) + e * ∫ (x : X), ‖↑(f x).im‖ ^ 2 ≤ (∫ (x : X), q 0 (fun x => ↑(f x).re) x) + ∫ (x : X), q 0 (fun x => ↑(f x).im) x
  rw [← mul_add,← integral_add a.n b.n,← integral_add (a.e 0).1 (b.e 0).1] at m
  --> m : e * ∫ (a : X), ‖↑(f a).re‖ ^ 2 + ‖↑(f a).im‖ ^ 2 ≤ ∫ (a : X), q 0 (fun x => ↑(f x).re) a + q 0 (fun x => ↑(f x).im) a
  simp only [Complex.norm_real,Real.norm_eq_abs,sq_abs,← sqn,n,mul_one] at m
  --> m : e ≤ ∫ (a : X), q 0 (fun x => ↑(f x).re) a + q 0 (fun x => ↑(f x).im) a
  refine m.trans_eq (integral_congr_ae (.of_forall fun x => ?_))
  --> x : X  ⊢ (fun a => q 0 (fun x => ↑(f x).re) a + q 0 (fun x => ↑(f x).im) a) x = q 0 f x
  have d1 (v) := (ld s1 x v).unique (Complex.reCLM.hasFDerivAt.comp_hasDerivAt 0 (ld h.s x v))
  --> d1 : ∀ (v : X), (fderiv ℝ (fun x => (f x).re) x) v = Complex.reCLM ((fderiv ℝ f x) v)
  have d2 (v) := (ld s2 x v).unique (Complex.imCLM.hasFDerivAt.comp_hasDerivAt 0 (ld h.s x v))
  --> d2 : ∀ (v : X), (fderiv ℝ (fun x => (f x).im) x) v = Complex.imCLM ((fderiv ℝ f x) v)
  simp only [q,T,Dre s1,Dre s2,d1,d2,sqn]
  simp [D,add_div,sum_add_distrib]; /-> ⊢ ∑ x_1, ∑ x_2, ((fderiv ℝ f x) (vv x_1 x_2)).re ^ 2 / 2 + V x * (f x).re ^ 2 + (∑ x_1, ∑ x_2, ((fderiv ℝ f x) (vv x_1 x_2)).im ^ 2 / 2 + V x * (f x).im ^ 2) = ∑ x_1, ∑ x_2, ((fderiv ℝ f x) (vv x_1 x_2)).re ^ 2 / 2 + ∑ x_1, ∑ x_2, ((fderiv ℝ f x) (vv x_1 x_2)).im ^ 2 / 2 + V x * ((f x).re ^ 2 + (f x).im ^ 2) -/ ring
lemma gr : Mo.groundEnergy=En 0 := by
  rcases (Mo.energy '' {f | Mo.IsState f}).eq_empty_or_nonempty with z|z
  --> z : Mo.energy '' {f | Mo.IsState f} = ∅
  · have : ES 0=∅ := Set.eq_empty_of_forall_notMem fun e h => by
      --> e : ℝ;  h : e ∈ ES 0  ⊢ False
      have := lbE (e+1) (by rw [z]; simp) h; /-> this : e + 1 ≤ e -/ linarith
    rw [En,Particles.groundEnergy,z,this]
  --> z : (Mo.energy '' {f | Mo.IsState f}).Nonempty
  · exact le_antisymm (le_csInf (z.mono subE) (lbE _ fun e h => csInf_le (BddBelow.mono subE ⟨_,low 0⟩) h)) (csInf_le_csInf ⟨_,low 0⟩ z subE)
lemma bounds : -4.8408203125 ≤ quantity ∧ quantity ≤ 0.425 := by
  rw [quantity,mag,gr]
  --> ⊢ -4.8408203125 ≤ En 17e-3 - En 0 ∧ En 17e-3 - En 0 ≤ 0.425
  by_cases ex : ∃ f, Ad f ∧ (∫ x, ‖f x‖^2)=1
  swap
  --> ex : ¬∃ f, Ad f ∧ ∫ (x : X), ‖f x‖ ^ 2 = 1
  · have this (b) : ES b=∅ := Set.eq_empty_of_forall_notMem fun e ⟨f,h,n,_⟩ => ex ⟨f,h,n⟩
    norm_num [En,this]
  --> ex : ∃ f, Ad f ∧ ∫ (x : X), ‖f x‖ ^ 2 = 1
  obtain ⟨f,h,n⟩ := ex
  --> f : X → ℂ;  h : Ad f;  n : ∫ (x : X), ‖f x‖ ^ 2 = 1
  have ne (b) : (ES b).Nonempty := ⟨_,f,h,n,rfl⟩
  constructor
  --> ⊢ -4.8408203125 ≤ En 17e-3 - En 0
  · have k (m : ℕ) : En (2^m*0.017)-En 0 ≤ 2^m*(En 0.017-En 0+m*0.425) := by
      induction m with
      --> ⊢ En (2 ^ 0 * 17e-3) - En 0 ≤ 2 ^ 0 * (En 17e-3 - En 0 + ↑0 * 0.425)
      | zero => simp
      | succ m ih =>
        --> ih : En (2 ^ m * 17e-3) - En 0 ≤ 2 ^ m * (En 17e-3 - En 0 + ↑m * 0.425)
        --> ⊢ En (2 ^ (m + 1) * 17e-3) - En 0 ≤ 2 ^ (m + 1) * (En 17e-3 - En 0 + ↑(m + 1) * 0.425)
        have := mid (2^m*0.017) (2^m*0.017) (by positivity) (ne _)
        --> this : (En (2 ^ m * 17e-3 + 2 ^ m * 17e-3) + En (2 ^ m * 17e-3 + -(2 ^ m * 17e-3))) / 2 - 25 * (2 ^ m * 17e-3) ≤ En (2 ^ m * 17e-3)
        rw [add_neg_cancel,← two_mul,← mul_assoc] at this
        --> this : (En (2 * 2 ^ m * 17e-3) + En 0) / 2 - 25 * (2 ^ m * 17e-3) ≤ En (2 ^ m * 17e-3)
        rw [pow_succ']; push_cast; /-> ⊢ En (2 * 2 ^ m * 17e-3) - En 0 ≤ 2 * 2 ^ m * (En 17e-3 - En 0 + (↑m + 1) * 0.425) -/ linarith
    have l : Rn-605 ≤ En (2^10*0.017) := le_csInf (ne _) (low _)
    have := k 10
    --> this : En (2 ^ 10 * 17e-3) - En 0 ≤ 2 ^ 10 * (En 17e-3 - En 0 + ↑10 * 0.425)
    push_cast at this; /-> this : En (2 ^ 10 * 17e-3) - En 0 ≤ 2 ^ 10 * (En 17e-3 - En 0 + 10 * 0.425) -/ linarith [top h n]
  --> ⊢ En 17e-3 - En 0 ≤ 0.425
  · have e (b) : En b ≤ En (-b) := by
      refine le_csInf (ne _) ?_
      --> ⊢ ∀ b_1 ∈ ES (-b), En b ≤ b_1
      rintro _ ⟨f,h,n,rfl⟩
      --> h✝ : Ad f✝;  n✝ : ∫ (x : X), ‖f✝ x‖ ^ 2 = 1  ⊢ En b ≤ ∫ (x : X), q (-b) f x
      have a : Ad fun x => conj (f x) := ⟨smc h.s,h.c.comp_left (map_zero _),fun i j a b x => by simp [h.p i j a b]⟩
      have := hom a (- -b)
      --> this : En (- -b) * ∫ (x : X), ‖(starRingEnd ℂ) (f x)‖ ^ 2 ≤ ∫ (x : X), q (- -b) (fun x => (starRingEnd ℂ) (f x)) x
      simp only [q,T,Dc h.s,Complex.norm_conj,n,mul_one] at this
      --> this : En (- -b) ≤ ∫ (x : X), ∑ i, ∑ x_1, ‖D (-b) f x i x_1‖ ^ 2 / 2 + V x * ‖f x‖ ^ 2
      rwa [neg_neg] at this
    have := mid 0 0.017 (by norm_num) (ne _)
    --> this : (En (0 + 17e-3) + En (0 + -17e-3)) / 2 - 25 * 17e-3 ≤ En 0
    simp only [zero_add] at this; /-> this : (En 17e-3 + En (-17e-3)) / 2 - 25 * 17e-3 ≤ En 0 -/ linarith [e 0.017]
theorem main : Facts → Claim (-4.8408203125) ∧ ¬Claim (0.4250000001) := by
  intro _; unfold Claim; /-> a✝ : Facts  ⊢ -4.8408203125 ≤ quantity ∧ ¬0.4250000001 ≤ quantity -/ constructor <;> linarith [bounds.1,bounds.2]
```
